# Haldane–Shastry chain in a field: bounds proved in Lean

## Problem

I want a rigorous lower bound on the ground-state energy per site of the Haldane–Shastry chain in a magnetic field. It has L spins 1/2 equally spaced on a circle of circumference L, and every pair of them interacts as the inverse square of the chord dᵢⱼ = (L/π) |sin(π(i − j)/L)| between them. The Hamiltonian is the sum of Sᵢ·Sⱼ/dᵢⱼ² over all pairs, minus h Σᵢ Sᵢᶻ, with h = 0.8, so the chain is partly magnetized. I want the limit of large L. The known value, from the exact solution, is -0.4456642064495.

## Result

The exact value is -0.44566420644951211013487501426305356662675407867111628257222915320926824695862… The proved lower and upper bounds agree to 1199998 decimal places. The bounds differ by 2.2e-1200000 of the size of the lower one. The known value quoted above is only approximate.

## The claim in Lean 4

```lean
import Mathlib

open scoped Matrix

/-- The magnetic field. -/
noncomputable def field : ℝ := 0.8

/-- Operators on spins 1/2 at the sites `Λ`. In a basis state each spin is up (0) or down (1). -/
abbrev Operator (Λ : Type) := Matrix (Λ → Fin 2) (Λ → Fin 2) ℂ

/-- The x, y and z components of one spin. -/
noncomputable def spinMatrix : Fin 3 → Matrix (Fin 2) (Fin 2) ℂ :=
  ![!![0, 1 / 2; 1 / 2, 0], !![0, -Complex.I / 2; Complex.I / 2, 0], !![1 / 2, 0; 0, -1 / 2]]

/-- Component `a` of the spin at site `x`. -/
noncomputable def spin {Λ : Type} [Fintype Λ] [DecidableEq Λ] (a : Fin 3) (x : Λ) : Operator Λ :=
  .of fun s t => if ∀ y, y ≠ x → s y = t y then spinMatrix a (s x) (t x) else 0

/-- The scalar product of the spins at `x` and `y`. -/
noncomputable def exchange {Λ : Type} [Fintype Λ] [DecidableEq Λ] (x y : Λ) : Operator Λ :=
  ∑ a, spin a x * spin a y

/-- The chord between the sites `y < x` of a circle with `L` sites and circumference `L`. -/
noncomputable def chord {L : ℕ} (x y : Fin L) : ℝ :=
  L / Real.pi * Real.sin (Real.pi * (x.val - y.val : ℝ) / L)

noncomputable def hamiltonian (L : ℕ) : Operator (Fin L) :=
  ∑ x, ((∑ y ∈ Finset.Iio x, (1 / chord x y ^ 2) • exchange x y) - field • spin 2 x)

/-- `ψ` is a normalised state, given by its amplitude on each basis state. -/
def IsState {B : Type} [Fintype B] (ψ : B → ℂ) : Prop :=
  ∑ s, ‖ψ s‖ ^ 2 = 1

/-- The mean of the operator `A` in the state `ψ`. -/
noncomputable def mean {B : Type} [Fintype B] (A : Matrix B B ℂ) (ψ : B → ℂ) : ℝ :=
  (star ψ ⬝ᵥ A *ᵥ ψ).re

/-- On every large enough circle, every state's energy per site is at least `bound`. -/
def Claim (bound : ℝ) : Prop :=
  ∀ᶠ L : ℕ in Filter.atTop, ∀ ψ, IsState ψ →
    L * bound ≤ mean (hamiltonian L) ψ
```

No numerical facts are assumed, so `Facts` below is just `True`.

## Proof

Comments that start with `-->` or `/->` are Lean's own output: what is new in the first goal and its hypotheses before the next tactic, apart from very long entries. In them, … is a subterm that hasn't changed since that goal or hypothesis was last shown.

```lean
/-! ## The Hamiltonian is triangular on projected Slater determinants -/
open Finset Real Equiv
noncomputable section
variable {L : ℕ} [NeZero L]

/-- The position of site `x` on the unit circle. -/
def z (x : Fin L) := Complex.exp (2 * π * .I / L) ^ x.1
/-- The coupling `1 / (4 sin²)`. Like `c`, it is zero on the diagonal. -/
def w (x y : Fin L) := -(z x * z y) / (z x - z y) ^ 2
def c (x y : Fin L) := (z x + z y) / (z x - z y)

lemma z_ne (x : Fin L) : z x ≠ 0 := by simp [z]
lemma z_inj : (@z L).Injective := fun x y h =>
  Fin.ext ((Complex.isPrimitiveRoot_exp L (NeZero.ne L)).pow_inj x.2 y.2 h)
lemma z_add (x y : Fin L) : z (x + y) = z x * z y :=
  (pow_eq_pow_mod _ (Complex.isPrimitiveRoot_exp L (NeZero.ne L)).1).symm.trans (pow_add ..)
lemma w_symm (x y : Fin L) : w x y = w y x := by unfold w; /-> ⊢ -(z x * z y) / (z x - z y) ^ 2 = -(z y * z x) / (z y - z x) ^ 2 -/ ring
lemma c_symm (x y : Fin L) : c x y = -c y x := by rw [c, c, ← div_neg]; /-> ⊢ (z x + z y) / (z x - z y) = (z y + z x) / -(z y - z x) -/ ring
lemma c_sum (x : Fin L) : ∑ y, c x y = 0 := by
  rw [← self_eq_neg, ← sum_neg_distrib, ← Equiv.sum_comp (.addLeft x), ← Equiv.sum_comp (.subLeft x) (-c x ·)]
  --> ⊢ ∑ i, c x ((Equiv.addLeft x) i) = ∑ i, -c x ((Equiv.subLeft x) i)
  congr! 1 with y
  --> y : Fin L;  a✝ : y ∈ univ  ⊢ c x ((Equiv.addLeft x) y) = -c x ((Equiv.subLeft x) y)
  have h (a b : Fin L) : c (a + y) (b + y) = c a b := by
    simp [c, z_add, ← add_mul, ← sub_mul, mul_div_mul_right, z_ne]
  simpa [← c_symm] using h (x - y) x

/-- The plane wave with momenta `k`, when particle `i` sits at site `p i`. -/
def wave (k : Fin L → ℤ) (p : Perm (Fin L)) := ∏ i, z (p i) ^ k i
/-- Moves `t` units of momentum from particle `i` to particle `j`. -/
def squeeze (k : Fin L → ℤ) (i j : Fin L) (t : ℤ) (l) := k l + (if l = j then t else 0) - if l = i then t else 0

lemma wave_squeeze (k p) (i j : Fin L) (t) : wave (squeeze k i j t) p = wave k p * (z (p j) / z (p i)) ^ t := by
  simp [wave, squeeze, zpow_add₀, zpow_sub₀, z_ne, prod_mul_distrib, div_zpow, mul_div, -mul_ite]

lemma wave_swap (k p) (i j : Fin L) : wave k (p * swap i j) = wave k p * (z (p j) / z (p i)) ^ (k i - k j) := by
  rw [← wave_squeeze]
  --> ⊢ wave k (p * swap i j) = wave (squeeze k i j (k i - k j)) p
  refine Fintype.prod_equiv (swap i j) _ _ fun l => congrArg _ ?_
  --> l : Fin L  ⊢ k l = squeeze k i j (k i - k j) ((swap i j) l)
  grind [squeeze]

/-- The two-body identity behind the exact solution: the poles cancel. -/
lemma two_body {x y : Fin L} (h : x ≠ y) (n : ℕ) : c x y * n + 2 * w x y * (1 - (z y / z x) ^ n) =
    n + ∑ m ∈ range n, ∑ t ∈ range m, (z y / z x) ^ (t + 1) * 2 := by
  have := z_ne x
  --> this : z x ≠ 0
  have := sub_ne_zero.2 (z_inj.ne h)
  --> this : z x - z y ≠ 0
  induction n with
  --> ⊢ c x y * ↑0 + 2 * w x y * (1 - (z y / z x) ^ 0) = ↑0 + ∑ m ∈ range 0, ∑ t ∈ range m, (z y / z x) ^ (t + 1) * 2
  | zero => simp
  | succ n e =>
    --> e : c x y * ↑n + 2 * w x y * (1 - (z y / z x) ^ n) = ↑n + ∑ m ∈ range n, ∑ t ∈ range m, (z y / z x) ^ (t + 1) * 2
    --> ⊢ c x y * ↑(n + 1) + 2 * w x y * (1 - (z y / z x) ^ (n + 1)) = ↑(n + 1) + ∑ m ∈ range (n + 1), …
    rw [sum_range_succ, ← sub_eq_of_eq_add' e]
    --> ⊢ … = ↑(n + 1) + (c x y * ↑n + 2 * w x y * (1 - (z y / z x) ^ n) - ↑n + ∑ t ∈ range n, (z y / z x) ^ (t + 1) * 2)
    have := geom_sum_mul (z y / z x) n
    --> this : (∑ i ∈ range n, (z y / z x) ^ i) * (z y / z x - 1) = (z y / z x) ^ n - 1
    simp only [pow_succ, ← sum_mul, ← eq_sub_iff_add_eq.1 this, c, w]
    push_cast
    --> ⊢ (z x + z y) / (z x - z y) * (↑n + 1) + 2 * (-(z x * z y) / ((z x - z y) ^ 0 * (z x - z y) * (z x - z y))) * (1 - ((∑ i ∈ range n, (z y / z x) ^ i) * (z y / z x - 1) + 1) * (z y / z x)) = ↑n + 1 + ((z x + z y) / (z x - z y) * ↑n + 2 * (-(z x * z y) / ((z x - z y) ^ 0 * (z x - z y) * (z x - z y))) * (1 - ((∑ i ∈ range n, (z y / z x) ^ i) * (z y / z x - 1) + 1)) - ↑n + (∑ i ∈ range n, (z y / z x) ^ i) * (z y / z x) * 2)
    field_simp
    --> ⊢ z x * (z x + z y) * (z x - z y) * (↑n + 1) + -(z y * 2 * (z x ^ 2 - z y * ((∑ x_1 ∈ range n, (z y / z x) ^ x_1) * (z y - z x) + z x))) = z x * (z x - z y) ^ 2 * (↑n + 1) + (z x * ((z x + z y) * (z x - z y) * ↑n + -(z y * 2 * (z x - ((∑ x_1 ∈ range n, (z y / z x) ^ x_1) * (z y - z x) + z x))) - (z x - z y) ^ 2 * ↑n) + z y * (z x - z y) ^ 2 * 2 * ∑ x_1 ∈ range n, (z y / z x) ^ x_1)
    ring

/-- The pairing of `ψ` with the Gutzwiller-projected Slater determinant of spins `s` and momenta `k`. -/
def amp (ψ : (Fin L → Fin 2) → ℂ) (s : Fin L → Fin 2) (k) := ∑ p : Perm (Fin L), p.sign * ψ (s ∘ p.symm) * wave k p

/-- `ψ` pairs to zero with every determinant got by moving two momenta of `k` closer together. -/
def Low (ψ s) (k : Fin L → ℤ) := ∀ i j (t : ℕ), 0 < t → t < k i - k j → amp ψ s (squeeze k i j t) = 0

lemma alt {i j : Fin L} {f : Perm (Fin L) → ℂ} (e : ∀ p, f (p * swap i j) = -f p) : ∑ p, f p = 0 := by
  simpa [e, neg_eq_self] using Equiv.sum_comp (.mulRight (swap i j)) f

lemma pauli {ψ s k} {i j : Fin L} (h : i ≠ j) (a : s i = s j) (b : k i = k j) : amp ψ s k = 0 := by
  refine @alt _ _ i j _ fun p => ?_
  --> p : Perm (Fin L)
  --> ⊢ ↑↑(Perm.sign (p * swap i j)) * ψ (s ∘ ⇑(Equiv.symm (p * swap i j))) * wave k (p * swap i j) = -(↑↑(Perm.sign p) * ψ (s ∘ ⇑(Equiv.symm p)) * wave k p)
  have : s ∘ (p * swap i j).symm = s ∘ p.symm := funext fun x => apply_swap_eq_self a _
  simp [wave_swap, *]

lemma pair {ψ s k} (H : Low ψ s k) (i j : Fin L) :
    ∑ p : Perm (Fin L), p.sign * ψ (s ∘ p.symm) * (wave k p * (c (p i) (p j) * k i + c (p j) (p i) * k j) +
      2 * w (p i) (p j) * (wave k p - wave k (p * swap i j))) = |k i - k j| * amp ψ s k := by
  wlog h : k j ≤ k i
  --> this : ∀ {L : ℕ} [NeZero L] {ψ : (Fin L → Fin 2) → ℂ} {s : Fin L → Fin 2} {k : Fin L → ℤ}, Low ψ s k → ∀ (i j : Fin L), k j ≤ k i → ∑ p, ↑↑(Perm.sign p) * ψ (s ∘ ⇑(Equiv.symm p)) * (wave k p * (c (p i) (p j) * ↑(k i) + c (p j) (p i) * ↑(k j)) + 2 * w (p i) (p j) * (wave k p - wave k (p * swap i j))) = ↑|k i - k j| * amp ψ s k
  --> h : ¬k j ≤ k i
  · rw [abs_sub_comm, ← this H j i (by omega)]
    --> ⊢ … = ∑ p, ↑↑(Perm.sign p) * ψ (s ∘ ⇑(Equiv.symm p)) * (wave k p * (c (p j) (p i) * ↑(k j) + c (p i) (p j) * ↑(k i)) + 2 * w (p j) (p i) * (wave k p - wave k (p * swap j i)))
    simp only [w_symm, swap_comm, add_comm]
  --> h : k j ≤ k i
  obtain rfl | e := eq_or_ne i j
  --> h : k i ≤ k i
  --> ⊢ ∑ p, … * (wave k p * (c (p i) (p i) * ↑(k i) + c (p i) (p i) * ↑(k i)) + 2 * w (p i) (p i) * (wave k p - wave k (p * swap i i))) = ↑|k i - k i| * amp ψ s k
  · simp [c, w]
  --> e : i ≠ j
  obtain ⟨n, h⟩ := Int.le.dest_sub h
  --> n : ℕ;  h : k i - k j = ↑n
  trans n * amp ψ s k + ∑ m ∈ range n, ∑ t ∈ range m, amp ψ s (squeeze k i j ↑(t + 1)) * 2
  --> ⊢ … = ↑n * amp ψ s k + ∑ m ∈ range n, ∑ t ∈ range m, amp ψ s (squeeze k i j ↑(t + 1)) * 2
  · simp only [amp, sum_mul, mul_sum, sum_comm (t := univ), ← sum_add_distrib, wave_swap, wave_squeeze, h, zpow_natCast]
    --> ⊢ ∑ x, ↑↑(Perm.sign x) * ψ (s ∘ ⇑(Equiv.symm x)) * (wave k x * (c (x i) (x j) * ↑(k i) + c (x j) (x i) * ↑(k j)) + 2 * w (x i) (x j) * (wave k x - wave k x * (z (x j) / z (x i)) ^ n)) = ∑ x, (↑n * (↑↑(Perm.sign x) * ψ (s ∘ ⇑(Equiv.symm x)) * wave k x) + ∑ x_1 ∈ range n, ∑ x_2 ∈ range x_1, ↑↑(Perm.sign x) * ψ (s ∘ ⇑(Equiv.symm x)) * (wave k x * (z (x j) / z (x i)) ^ (x_2 + 1)) * 2)
    congr! 1 with p
    --> p : Perm (Fin L);  a✝ : p ∈ univ
    --> ⊢ ↑↑(Perm.sign p) * ψ (s ∘ ⇑(Equiv.symm p)) * (wave k p * (c (p i) (p j) * ↑(k i) + c (p j) (p i) * ↑(k j)) + 2 * w (p i) (p j) * (wave k p - wave k p * (z (p j) / z (p i)) ^ n)) = ↑n * (↑↑(Perm.sign p) * ψ (s ∘ ⇑(Equiv.symm p)) * wave k p) + ∑ x ∈ range n, ∑ x ∈ range x, ↑↑(Perm.sign p) * ψ (s ∘ ⇑(Equiv.symm p)) * (wave k p * (z (p j) / z (p i)) ^ (x + 1)) * 2
    have := congr(p.sign * ψ (s ∘ p.symm) * wave k p * $(two_body (p.injective.ne e) n))
    --> this : ↑↑(Perm.sign p) * ψ (s ∘ ⇑(Equiv.symm p)) * wave k p * (c (p i) (p j) * ↑n + 2 * w (p i) (p j) * (1 - (z (p j) / z (p i)) ^ n)) = ↑↑(Perm.sign p) * ψ (s ∘ ⇑(Equiv.symm p)) * wave k p * (↑n + ∑ m ∈ range n, ∑ t ∈ range m, (z (p j) / z (p i)) ^ (t + 1) * 2)
    have h : (k i - k j : ℂ) = n := mod_cast h
    simp only [mul_add, mul_sum, ← mul_assoc] at this
    --> this : … * c (p i) (p j) * ↑n + … * 2 * w (p i) (p j) * (1 - (z (p j) / z (p i)) ^ n) = ↑↑(Perm.sign p) * ψ (s ∘ ⇑(Equiv.symm p)) * wave k p * ↑n + ∑ x ∈ range n, ∑ x ∈ range x, ↑↑(Perm.sign p) * ψ (s ∘ ⇑(Equiv.symm p)) * wave k p * (z (p j) / z (p i)) ^ (x + 1) * 2
    grind [c_symm (p i) (p j)]
  --> ⊢ ↑n * amp ψ s k + ∑ m ∈ range n, ∑ t ∈ range m, amp ψ s (squeeze k i j ↑(t + 1)) * 2 = ↑|k i - k j| * amp ψ s k
  · rw [sum_eq_zero fun m _ => sum_eq_zero fun t _ => by rw [H] <;> grind]
    --> ⊢ ↑n * amp ψ s k + 0 = ↑|k i - k j| * amp ψ s k
    simp [h]

/-- The operator `∑ w (1 + P)`, where `P` exchanges two spins. -/
def hop (ψ : (Fin L → Fin 2) → ℂ) (s : Fin L → Fin 2) := ∑ x, ∑ y, w x y * (ψ s + ψ (s ∘ swap x y))
def spread (k : Fin L → ℤ) (S : Finset (Fin L)) : ℝ := ∑ i ∈ S, ∑ j ∈ S, |(k i - k j : ℝ)|

/-- `hop` is triangular on the determinants, with diagonal `∑_{i<j} |k i - k j|`. -/
lemma triangular {ψ s} {k : Fin L → ℤ} (H : Low ψ s k) : amp (hop ψ) s k * 2 = spread k univ * amp ψ s k := by
  have : (spread k univ : ℂ) = ∑ i, ∑ j, (|k i - k j| : ℤ) := by unfold spread; /-> ⊢ ↑(∑ i, ∑ j, |↑(k i) - ↑(k j)|) = ↑(∑ i, ∑ j, |k i - k j|) -/ norm_cast
  simp only [this, Int.cast_sum, sum_mul, ← pair H]
  --> ⊢ amp (hop ψ) s k * 2 = ∑ x, ∑ x_1, ∑ p, ↑↑(Perm.sign p) * ψ (s ∘ ⇑(Equiv.symm p)) * (wave k p * (c (p x) (p x_1) * ↑(k x) + c (p x_1) (p x) * ↑(k x_1)) + 2 * w (p x) (p x_1) * (wave k p - wave k (p * swap x x_1)))
  trans ∑ i, ∑ j, ∑ p : Perm (Fin L), p.sign * wave k p * (ψ (s ∘ p.symm) * (c (p i) (p j) * k i + c (p j) (p i) * k j) + 2 * (w (p i) (p j) * (ψ (s ∘ p.symm) + ψ ((s ∘ p.symm) ∘ swap (p i) (p j)))))
  --> ⊢ amp (hop ψ) s k * 2 = ∑ i, ∑ j, ∑ p, ↑↑(Perm.sign p) * wave k p * (ψ (s ∘ ⇑(Equiv.symm p)) * (c (p i) (p j) * ↑(k i) + c (p j) (p i) * ↑(k j)) + 2 * (w (p i) (p j) * (ψ (s ∘ ⇑(Equiv.symm p)) + ψ ((s ∘ ⇑(Equiv.symm p)) ∘ ⇑(swap (p i) (p j))))))
  · rw [sum_comm_cycle, amp, sum_mul]
    --> ⊢ ∑ i, ↑↑(Perm.sign i) * hop ψ (s ∘ ⇑(Equiv.symm i)) * wave k i * 2 = ∑ z, ∑ x, ∑ y, ↑↑(Perm.sign z) * wave k z * (ψ (s ∘ ⇑(Equiv.symm z)) * (c (z x) (z y) * ↑(k x) + c (z y) (z x) * ↑(k y)) + 2 * (w (z x) (z y) * (ψ (s ∘ ⇑(Equiv.symm z)) + ψ ((s ∘ ⇑(Equiv.symm z)) ∘ ⇑(swap (z x) (z y))))))
    congr! 1 with p
    --> p : Perm (Fin L);  a✝ : p ∈ univ
    --> ⊢ ↑↑(Perm.sign p) * hop ψ (s ∘ ⇑(Equiv.symm p)) * wave k p * 2 = ∑ x, ∑ y, ↑↑(Perm.sign p) * wave k p * (ψ (s ∘ ⇑(Equiv.symm p)) * (c (p x) (p y) * ↑(k x) + c (p y) (p x) * ↑(k y)) + 2 * (w (p x) (p y) * (ψ (s ∘ ⇑(Equiv.symm p)) + ψ ((s ∘ ⇑(Equiv.symm p)) ∘ ⇑(swap (p x) (p y))))))
    simp only [← mul_sum, sum_add_distrib]
    --> ⊢ … = ↑↑(Perm.sign p) * wave k p * (ψ (s ∘ ⇑(Equiv.symm p)) * (∑ x, ∑ x_1, c (p x) (p x_1) * ↑(k x) + ∑ x, ∑ x_1, c (p x_1) (p x) * ↑(k x_1)) + 2 * ∑ i, ∑ i_1, w (p i) (p i_1) * (ψ (s ∘ ⇑(Equiv.symm p)) + ψ ((s ∘ ⇑(Equiv.symm p)) ∘ ⇑(swap (p i) (p i_1)))))
    rw [sum_comm (f := fun i j => c (p j) (p i) * k j)]
    --> ⊢ … = ↑↑(Perm.sign p) * wave k p * (ψ (s ∘ ⇑(Equiv.symm p)) * (… + ∑ y, ∑ x, c (p y) (p x) * ↑(k y)) + …)
    simp only [← sum_mul, Equiv.sum_comp, c_sum, zero_mul, sum_const_zero]
    --> ⊢ … = ↑↑(Perm.sign p) * wave k p * (ψ (s ∘ ⇑(Equiv.symm p)) * (0 + 0) + …)
    rw [← show _ = hop ψ (s ∘ p.symm) from Fintype.sum_equiv p _ _ fun _ => Equiv.sum_comp p _]
    --> ⊢ (↑↑(Perm.sign p) * ∑ x, ∑ i, w (p x) (p i) * (ψ (s ∘ ⇑(Equiv.symm p)) + ψ ((s ∘ ⇑(Equiv.symm p)) ∘ ⇑(swap (p x) (p i))))) * wave k p * 2 = …
    ring
  --> ⊢ ∑ i, ∑ j, ∑ p, ↑↑(Perm.sign p) * wave k p * (ψ (s ∘ ⇑(Equiv.symm p)) * (c (p i) (p j) * ↑(k i) + c (p j) (p i) * ↑(k j)) + 2 * (w (p i) (p j) * (ψ (s ∘ ⇑(Equiv.symm p)) + ψ ((s ∘ ⇑(Equiv.symm p)) ∘ ⇑(swap (p i) (p j)))))) = …
  congr! 2 with i _ j
  --> i : Fin L;  a✝¹ : i ∈ univ;  j : Fin L;  a✝ : j ∈ univ
  --> ⊢ … = ∑ p, … * (wave k p * (c (p i) (p j) * ↑(k i) + c (p j) (p i) * ↑(k j)) + 2 * w (p i) (p j) * (wave k p - wave k (p * swap i j)))
  obtain rfl | e := eq_or_ne i j
  --> ⊢ ∑ p, ↑↑(Perm.sign p) * wave k p * (ψ (s ∘ ⇑(Equiv.symm p)) * (c (p i) (p i) * ↑(k i) + c (p i) (p i) * ↑(k i)) + 2 * (w (p i) (p i) * (ψ (s ∘ ⇑(Equiv.symm p)) + ψ ((s ∘ ⇑(Equiv.symm p)) ∘ ⇑(swap (p i) (p i)))))) = ∑ p, … * (wave k p * (c (p i) (p i) * ↑(k i) + c (p i) (p i) * ↑(k i)) + 2 * w (p i) (p i) * (wave k p - wave k (p * swap i i)))
  · simp [c, w]
  --> e : i ≠ j
  rw [← sub_eq_zero, ← sum_sub_distrib]
  --> ⊢ ∑ x, (↑↑(Perm.sign x) * wave k x * (ψ (s ∘ ⇑(Equiv.symm x)) * (c (x i) (x j) * ↑(k i) + c (x j) (x i) * ↑(k j)) + 2 * (w (x i) (x j) * (ψ (s ∘ ⇑(Equiv.symm x)) + ψ ((s ∘ ⇑(Equiv.symm x)) ∘ ⇑(swap (x i) (x j)))))) - ↑↑(Perm.sign x) * ψ (s ∘ ⇑(Equiv.symm x)) * (wave k x * (c (x i) (x j) * ↑(k i) + c (x j) (x i) * ↑(k j)) + 2 * w (x i) (x j) * (wave k x - wave k (x * swap i j)))) = 0
  refine @alt _ _ i j _ fun p => ?_
  --> p : Perm (Fin L)  ⊢ (long)
  have : s ∘ (p * swap i j).symm = s ∘ p.symm ∘ swap (p i) (p j) := by rw [mul_swap_eq_swap_mul]; /-> ⊢ s ∘ ⇑(Equiv.symm (swap (p i) (p j) * p)) = s ∘ ⇑(Equiv.symm p) ∘ ⇑(swap (p i) (p j)) -/ rfl
  simp [this, e, w_symm (p j), swap_comm (p j)]
  simp [Function.comp_def]
  ring

lemma spin_act (a) (x : Fin L) (ψ s) : (spin a x *ᵥ ψ) s = ∑ b, spinMatrix a (s x) b * ψ (Function.update s x b) := by
  refine (Fintype.sum_of_injective _ (Function.update_injective s x) _ _ (fun t h => ?_) fun b => ?_).symm
  --> t : Fin L → Fin 2;  h : t ∉ Set.range (Function.update s x)  ⊢ (fun j => spin a x s j) t * ψ t = 0
  · have : ¬∀ y, y ≠ x → s y = t y := fun e => h ⟨t x, by grind⟩
    simp [spin, this]
  --> b : Fin 2  ⊢ … = (fun j => spin a x s j) (Function.update s x b) * ψ (Function.update s x b)
  · simp +contextual [spin]

lemma exchange_act {x y : Fin L} (h : y ≠ x) (ψ s) : (exchange x y *ᵥ ψ) s = ψ (s ∘ swap x y) / 2 - ψ s / 4 := by
  have : ψ s = ψ (Function.update (Function.update s x (s x)) y (s y)) := by simp
  rw [this, swap_comm, comp_swap_eq_update]
  --> ⊢ (exchange x y *ᵥ ψ) s = ψ (Function.update (Function.update s x (s y)) y (s x)) / 2 - ψ (Function.update (Function.update s x (s x)) y (s y)) / 4
  simp only [exchange, Matrix.sum_mulVec, Finset.sum_apply, ← Matrix.mulVec_mulVec, spin_act, Function.update_of_ne h]
  --> ⊢ ∑ x_1, ∑ x_2, spinMatrix x_1 (s x) x_2 * ∑ x_3, spinMatrix x_1 (s y) x_3 * ψ (Function.update (Function.update s x x_2) y x_3) = …
  generalize s x = a, s y = b
  --> a b : Fin 2
  --> ⊢ ∑ x_1, ∑ x_2, spinMatrix x_1 a x_2 * ∑ x_3, spinMatrix x_1 b x_3 * … = ψ (Function.update (Function.update s x b) y a) / 2 - ψ (Function.update (Function.update s x a) y b) / 4
  fin_cases a <;> fin_cases b <;> simp [Fin.sum_univ_three, spinMatrix] <;> grind [Complex.I_sq]

lemma w_chord (x y : Fin L) : (1 / chord x y ^ 2 : ℝ) = (π / L) ^ 2 * 4 * w x y := by
  let t : ℂ := π * (x.1 - y.1) / L
  have : z x = z y * Complex.exp (t * .I) ^ 2 := by
    simp only [z, ← Complex.exp_nat_mul, ← Complex.exp_add, t]; /-> ⊢ Complex.exp (↑↑x * (2 * ↑π * Complex.I / ↑L)) = Complex.exp (↑↑y * (2 * ↑π * Complex.I / ↑L) + ↑2 * (↑π * (↑↑x - ↑↑y) / ↑L * Complex.I)) -/ ring_nf
  have h : (z x - z y) ^ 2 = -(z x * z y) * (4 * t.sin ^ 2) := by
    rw [this, Complex.exp_mul_I]
    --> ⊢ (z y * (Complex.cos t + Complex.sin t * Complex.I) ^ 2 - z y) ^ 2 = -(z y * (Complex.cos t + Complex.sin t * Complex.I) ^ 2 * z y) * (4 * Complex.sin t ^ 2)
    grind [Complex.I_sq, t.sin_sq_add_cos_sq]
  rw [w, h, div_mul_cancel_left₀ (by simp [z_ne])]
  --> ⊢ ↑(1 / chord x y ^ 2) = (↑π / ↑L) ^ 2 * 4 * (4 * Complex.sin t ^ 2)⁻¹
  simp [chord, t, mul_pow, div_pow]; /-> ⊢ (Complex.sin (↑π * (↑↑x - ↑↑y) / ↑L) ^ 2)⁻¹ * (↑π ^ 2 / ↑L ^ 2) = ↑π ^ 2 / ↑L ^ 2 * 4 * ((Complex.sin (↑π * (↑↑x - ↑↑y) / ↑L) ^ 2)⁻¹ * 4⁻¹) -/ ring

/-- The Hamiltonian in terms of `hop`. -/
lemma act (ψ s) : (hamiltonian L *ᵥ ψ) s =
    (π / L) ^ 2 * (hop ψ s - (∑ x : Fin L, ∑ y, w x y) * ψ s * (3 / 2)) - field * (∑ x, (1 / 2 - (s x).1 : ℂ)) * ψ s := by
  have h (f : Fin L → Fin L → ℂ) (e : ∀ x, f x x = 0) : ∑ x, ∑ y, f x y = ∑ x, ∑ y ∈ Iio x, (f x y + f y x) := by
    simp only [sum_add_distrib, ← filter_gt_eq_Iio, sum_filter]
    --> ⊢ ∑ x, ∑ y, f x y = (∑ x, ∑ a, if a < x then f x a else 0) + ∑ x, ∑ a, if a < x then f a x else 0
    nth_rw 3 [sum_comm]
    --> ⊢ ∑ x, ∑ y, f x y = (∑ x, ∑ a, if a < x then f x a else 0) + ∑ y, ∑ x, if y < x then f y x else 0
    simp only [← sum_add_distrib]
    --> ⊢ ∑ x, ∑ y, f x y = ∑ x, ∑ x_1, ((if x_1 < x then f x x_1 else 0) + if x < x_1 then f x x_1 else 0)
    congr! 2
    --> x✝¹ : Fin L;  a✝¹ : x✝¹ ∈ univ;  x✝ : Fin L;  a✝ : x✝ ∈ univ
    --> ⊢ f x✝¹ x✝ = (if x✝ < x✝¹ then f x✝¹ x✝ else 0) + if x✝¹ < x✝ then f x✝¹ x✝ else 0
    grind
  simp only [hop, sum_mul, mul_sum, ← sum_sub_distrib]
  --> ⊢ (hamiltonian L *ᵥ ψ) s = ∑ x, (∑ i, (↑π / ↑L) ^ 2 * (w x i * (ψ s + ψ (s ∘ ⇑(swap x i))) - w x i * ψ s * (3 / 2)) - ↑field * (1 / 2 - ↑↑(s x)) * ψ s)
  rw [sum_sub_distrib, h _ (by simp [w])]
  --> ⊢ (hamiltonian L *ᵥ ψ) s = ∑ x, ∑ y < x, ((↑π / ↑L) ^ 2 * (w x y * (ψ s + ψ (s ∘ ⇑(swap x y))) - w x y * ψ s * (3 / 2)) + (↑π / ↑L) ^ 2 * (w y x * (ψ s + ψ (s ∘ ⇑(swap y x))) - w y x * ψ s * (3 / 2))) - ∑ x, ↑field * (1 / 2 - ↑↑(s x)) * ψ s
  rw [hamiltonian, sum_sub_distrib]
  --> ⊢ ((∑ x, ∑ y < x, (1 / chord x y ^ 2) • exchange x y - ∑ x, field • spin 2 x) *ᵥ ψ) s = …
  simp only [Matrix.sub_mulVec, Matrix.sum_mulVec, Matrix.smul_mulVec, Pi.sub_apply, Finset.sum_apply, Pi.smul_apply, Complex.real_smul, w_chord]
  --> ⊢ ∑ x, ∑ x_1 < x, (↑π / ↑L) ^ 2 * 4 * w x x_1 * (exchange x x_1 *ᵥ ψ) s - ∑ x, ↑field * (spin 2 x *ᵥ ψ) s = …
  congr 1
  --> ⊢ ∑ x, ∑ x_1 < x, (↑π / ↑L) ^ 2 * 4 * w x x_1 * (exchange x x_1 *ᵥ ψ) s = ∑ x, ∑ y < x, ((↑π / ↑L) ^ 2 * (w x y * (ψ s + ψ (s ∘ ⇑(swap x y))) - w x y * ψ s * (3 / 2)) + (↑π / ↑L) ^ 2 * (w y x * (ψ s + ψ (s ∘ ⇑(swap y x))) - w y x * ψ s * (3 / 2)))
  · congr! 2 with x _ y e
    --> x : Fin L;  a✝ : x ∈ univ;  y : Fin L;  e : y ∈ Iio x
    --> ⊢ (↑π / ↑L) ^ 2 * 4 * w x y * (exchange x y *ᵥ ψ) s = … + …
    rw [exchange_act (by grind), w_symm y, swap_comm y]; /-> ⊢ (↑π / ↑L) ^ 2 * 4 * w x y * (ψ (s ∘ ⇑(swap x y)) / 2 - ψ s / 4) = … + (↑π / ↑L) ^ 2 * (w x y * (ψ s + ψ (s ∘ ⇑(swap x y))) - w x y * ψ s * (3 / 2)) -/ ring
  --> ⊢ ∑ x, ↑field * (spin 2 x *ᵥ ψ) s = ∑ x, ↑field * (1 / 2 - ↑↑(s x)) * ψ s
  · congr! 1 with x
    --> x : Fin L;  a✝ : x ∈ univ  ⊢ ↑field * (spin 2 x *ᵥ ψ) s = ↑field * (1 / 2 - ↑↑(s x)) * ψ s
    have := Function.update_eq_self x s
    --> this : Function.update s x (s x) = s
    obtain e | e : s x = 0 ∨ s x = 1 := by omega
    all_goals rw [e] at this; simp [spin_act, spinMatrix, e, this]; ring

lemma herm : (hamiltonian L).IsHermitian := by
  refine isSelfAdjoint_sum _ fun x _ => .sub (isSelfAdjoint_sum _ fun y h => .smul (.all _) ?_) (.smul (.all _) ?_) <;> ext s t
  --> x : Fin L;  x✝ : x ∈ univ;  y : Fin L;  h : y ∈ Iio x;  s t : Fin L → Fin 2
  --> ⊢ star (exchange x y) s t = exchange x y s t
  · have this (s t) := exchange_act (mem_Iio.1 h).ne (Pi.single t 1) s
    --> this : ∀ (s t : Fin L → Fin 2), (exchange x y *ᵥ Pi.single t 1) s = Pi.single t 1 (s ∘ ⇑(swap x y)) / 2 - Pi.single t 1 s / 4
    simp [Pi.single_apply] at this
    --> this : ∀ (s t : Fin L → Fin 2), exchange x y s t = (if s ∘ ⇑(swap x y) = t then 1 else 0) / 2 - (if s = t then 1 else 0) / 4
    simp [this, apply_ite, ← eq_comp_symm, eq_comm (a := t)]
  --> x : Fin L;  x✝ : x ∈ univ;  s t : Fin L → Fin 2  ⊢ star (spin 2 x) s t = spin 2 x s t
  · simp [spin, eq_comm (a := t _)]
    --> ⊢ (starRingEnd ℂ) (if ∀ (y : Fin L), ¬y = x → s y = t y then spinMatrix 2 (t x) (s x) else 0) = if ∀ (y : Fin L), ¬y = x → s y = t y then spinMatrix 2 (s x) (t x) else 0
    generalize s x = a, t x = b
    --> a b : Fin 2
    --> ⊢ (starRingEnd ℂ) (if ∀ (y : Fin L), ¬y = x → s y = t y then spinMatrix 2 b a else 0) = if ∀ (y : Fin L), ¬y = x → s y = t y then spinMatrix 2 a b else 0
    split <;> fin_cases a <;> fin_cases b <;> simp [spinMatrix, map_ofNat]

/-- The determinants span everything, so some most squeezed one sees `ψ`. -/
lemma complete {ψ} {s : Fin L → Fin 2} (h : ψ s ≠ 0) : ∃ k, Low ψ s k ∧ amp ψ s k ≠ 0 := by
  contrapose! h
  --> h : ∀ (k : Fin L → ℤ), Low ψ s k → amp ψ s k = 0  ⊢ ψ s = 0
  have e (k) : amp ψ s k = 0 := by
    refine (measure fun k : Fin L → ℤ => ∑ i, (k i).natAbs ^ 2).2.induction (C := (amp ψ s · = 0)) k fun k e => h k fun i j t a b => e _ ?_
    --> e : ∀ (y : Fin L → ℤ), WellFoundedRelation.rel y k → amp ψ s y = 0;  i j : Fin L;  t : ℕ;  a : 0 < t
    --> b : ↑t < k i - k j  ⊢ WellFoundedRelation.rel (squeeze k i j ↑t) k
    show (_ : ℕ) < _
    --> ⊢ (fun k => ∑ i, (k i).natAbs ^ 2) (squeeze k i j ↑t) < (fun k => ∑ i, (k i).natAbs ^ 2) k
    have this (l) : squeeze k i j t l ^ 2 = k l ^ 2 + (if l = j then t * (2 * k j + t) else 0) + if l = i then t * (t - 2 * k i) else 0 := by grind [squeeze]
    zify at a ⊢
    --> a : 0 < ↑t  ⊢ ∑ x, |squeeze k i j (↑t) x| ^ 2 < ∑ x, |k x| ^ 2
    simp [this, sum_add_distrib]
    --> ⊢ ∑ x, k x ^ 2 + ↑t * (2 * k j + ↑t) + ↑t * (↑t - 2 * k i) < ∑ x, k x ^ 2
    nlinarith
  let f (p : Perm (Fin L)) : Multiplicative (Fin L → ℤ) →* ℂ := ⟨⟨fun k => wave k.toAdd p, by simp [wave]⟩, by simp [wave, zpow_add₀, z_ne, prod_mul_distrib]⟩
  have : f.Injective := fun p q e => Equiv.ext fun i => z_inj <| by
    --> p q : Perm (Fin L);  e : f p = f q;  i : Fin L  ⊢ z (p i) = z (q i)
    simpa [f, wave] using congr($e (.ofAdd (if · = i then 1 else 0)))
  simpa using Fintype.linearIndependent_iff.1 ((linearIndependent_monoidHom _ _).comp f this) (fun p => p.sign * ψ (s ∘ p.symm)) (funext fun k => (Finset.sum_apply ..).trans (e k)) (.refl _)

/-- Two nested Fermi seas: `u` up spins with momenta `0, …, u - 1`, and down spins from `u - m` on. -/
def seaSpin (u : ℕ) (i : Fin L) : Fin 2 := if i < u then 0 else 1
def sea (u m : ℕ) (i : Fin L) : ℤ := i - m * seaSpin u i

/-- Every squeeze of the nested seas breaks the Pauli principle. -/
lemma sea_low {u m} (a : m ≤ u) (b : L ≤ u + m) (ψ) : Low ψ (@seaSpin L u) (sea u m) := by
  intro i j t _ h
  --> i j : Fin L;  t : ℕ;  a✝ : 0 < t;  h : ↑t < sea u m i - sea u m j
  --> ⊢ amp ψ (seaSpin u) (squeeze (sea u m) i j ↑t) = 0
  unfold sea seaSpin at *
  --> h : ↑t < ↑↑i - ↑m * ↑↑(if ↑i < u then 0 else 1) - (↑↑j - ↑m * ↑↑(if ↑j < u then 0 else 1))
  --> ⊢ amp ψ (fun i => if ↑i < u then 0 else 1) (squeeze (fun i => ↑↑i - ↑m * ↑↑(if ↑i < u then 0 else 1)) i j ↑t) = 0
  by_cases e : i < u ∨ u ≤ j
  --> e : ↑i < u ∨ u ≤ ↑j
  · apply pauli (i := i) (j := ⟨i - t, by omega⟩) <;> grind [squeeze]
  --> e : ¬(↑i < u ∨ u ≤ ↑j)
  · apply pauli (i := j) (j := ⟨j + t, by grind⟩) <;> grind [squeeze]

/-- The projected seas are not zero: their pairing with a product state is a Vandermonde determinant. -/
lemma sea_ne (u m : ℕ) : amp (fun s => ∏ x, z x ^ (m * s x : ℤ)) (@seaSpin L u) (sea u m) ≠ 0 := by
  convert Matrix.det_vandermonde_ne_zero_iff.2 (@z_inj L _)
  --> ⊢ amp (fun s => ∏ x, z x ^ (↑m * ↑↑(s x))) (seaSpin u) (sea u m) = (Matrix.vandermonde z).det
  rw [Matrix.det_apply', amp]
  --> ⊢ ∑ p, (↑↑(Perm.sign p) * ∏ x, z x ^ (↑m * ↑↑((seaSpin u ∘ ⇑(Equiv.symm p)) x))) * wave (sea u m) p = ∑ σ, ↑↑(Perm.sign σ) * ∏ i, Matrix.vandermonde z (σ i) i
  congr! 1 with p
  --> p : Perm (Fin L);  a✝ : p ∈ univ  ⊢ … = ↑↑(Perm.sign p) * ∏ i, Matrix.vandermonde z (p i) i
  rw [← Equiv.prod_comp p]
  --> ⊢ (↑↑(Perm.sign p) * ∏ i, z (p i) ^ (↑m * ↑↑((seaSpin u ∘ ⇑(Equiv.symm p)) (p i)))) * wave (sea u m) p = …
  simp [wave, mul_assoc, ← prod_mul_distrib, ← zpow_add₀, z_ne, sea]

lemma dist_sum (u : ℕ) (x : ℕ) : ∑ i ∈ range u, |(x - i : ℝ)| = (|(u - x : ℝ)| * (u - x - 1) + x * (x + 1)) / 2 := by
  induction u with
  --> ⊢ ∑ i ∈ range 0, |↑x - ↑i| = (|↑0 - ↑x| * (↑0 - ↑x - 1) + ↑x * (↑x + 1)) / 2
  | zero => simp; /-> ⊢ 0 = (↑x * (-↑x - 1) + ↑x * (↑x + 1)) / 2 -/ ring
  | succ u e =>
    --> e : ∑ i ∈ range u, |↑x - ↑i| = (|↑u - ↑x| * (↑u - ↑x - 1) + ↑x * (↑x + 1)) / 2
    --> ⊢ ∑ i ∈ range (u + 1), |↑x - ↑i| = (|↑(u + 1) - ↑x| * (↑(u + 1) - ↑x - 1) + ↑x * (↑x + 1)) / 2
    rw [sum_range_succ, e]
    --> ⊢ (|↑u - ↑x| * (↑u - ↑x - 1) + ↑x * (↑x + 1)) / 2 + |↑x - ↑u| = …
    have : (x : ℝ) ≤ u ∨ (u + 1 : ℝ) ≤ x := by norm_cast; /-> ⊢ x ≤ u ∨ u + 1 ≤ x -/ omega
    push_cast
    --> ⊢ … = (|↑u + 1 - ↑x| * (↑u + 1 - ↑x - 1) + ↑x * (↑x + 1)) / 2
    grind

lemma block_sum (u b d : ℕ) (h : b + d ≤ u) : ∑ j ∈ range d, ∑ i ∈ range u, |(b + j - i : ℝ)| =
    d * ((b + (d - u) / 2) ^ 2 + (u ^ 2 - 1) / 4 + (d ^ 2 - 1) / 12) := by
  induction d with
  --> h : b + 0 ≤ u
  --> ⊢ ∑ j ∈ range 0, ∑ i ∈ range u, |↑b + ↑j - ↑i| = ↑0 * ((↑b + (↑0 - ↑u) / 2) ^ 2 + (↑u ^ 2 - 1) / 4 + (↑0 ^ 2 - 1) / 12)
  | zero => simp
  | succ d e =>
    --> e : b + d ≤ u → ∑ j ∈ range d, ∑ i ∈ range u, |↑b + ↑j - ↑i| = ↑d * ((↑b + (↑d - ↑u) / 2) ^ 2 + (↑u ^ 2 - 1) / 4 + (↑d ^ 2 - 1) / 12)
    --> h : b + (d + 1) ≤ u
    --> ⊢ ∑ j ∈ range (d + 1), ∑ i ∈ range u, |↑b + ↑j - ↑i| = ↑(d + 1) * ((↑b + (↑(d + 1) - ↑u) / 2) ^ 2 + (↑u ^ 2 - 1) / 4 + (↑(d + 1) ^ 2 - 1) / 12)
    rw [sum_range_succ, e (by omega), ← Nat.cast_add, dist_sum, abs_of_nonneg (sub_nonneg.2 (mod_cast by omega))]
    --> ⊢ ↑d * ((↑b + (↑d - ↑u) / 2) ^ 2 + (↑u ^ 2 - 1) / 4 + (↑d ^ 2 - 1) / 12) + ((↑u - ↑(b + d)) * (↑u - ↑(b + d) - 1) + ↑(b + d) * (↑(b + d) + 1)) / 2 = …
    push_cast; /-> ⊢ … + ((↑u - (↑b + ↑d)) * (↑u - (↑b + ↑d) - 1) + (↑b + ↑d) * (↑b + ↑d + 1)) / 2 = (↑d + 1) * ((↑b + (↑d + 1 - ↑u) / 2) ^ 2 + (↑u ^ 2 - 1) / 4 + ((↑d + 1) ^ 2 - 1) / 12) -/ ring

lemma sea_spread {u d m b : ℕ} (e : L = u + d) (f : u = m + b) (h : b + d ≤ u) : spread (@sea L u m) univ =
    (u ^ 3 - u + d ^ 3 - d) / 3 + 2 * d * ((b + (d - u) / 2) ^ 2 + (u ^ 2 - 1) / 4 + (d ^ 2 - 1) / 12) := by
  subst e
  have h1 := block_sum u 0 u (by simp)
  --> h1 : ∑ j ∈ range u, ∑ i ∈ range u, |↑0 + ↑j - ↑i| = ↑u * ((↑0 + (↑u - ↑u) / 2) ^ 2 + (↑u ^ 2 - 1) / 4 + (↑u ^ 2 - 1) / 12)
  have h2 := block_sum d 0 d (by simp)
  --> h2 : ∑ j ∈ range d, ∑ i ∈ range d, |↑0 + ↑j - ↑i| = ↑d * ((↑0 + (↑d - ↑d) / 2) ^ 2 + (↑d ^ 2 - 1) / 4 + (↑d ^ 2 - 1) / 12)
  have h3 := block_sum u b d h
  --> h3 : ∑ j ∈ range d, ∑ i ∈ range u, |↑b + ↑j - ↑i| = ↑d * ((↑b + (↑d - ↑u) / 2) ^ 2 + (↑u ^ 2 - 1) / 4 + (↑d ^ 2 - 1) / 12)
  have h4 := h3
  --> h4 : ∑ j ∈ range d, ∑ i ∈ range u, |↑b + ↑j - ↑i| = ↑d * ((↑b + (↑d - ↑u) / 2) ^ 2 + (↑u ^ 2 - 1) / 4 + (↑d ^ 2 - 1) / 12)
  rw [sum_comm] at h4
  --> h4 : ∑ y ∈ range u, ∑ x ∈ range d, |↑b + ↑x - ↑y| = …
  simp only [abs_sub_comm (_ + _ : ℝ)] at h4
  --> h4 : ∑ x ∈ range u, ∑ x_1 ∈ range d, |↑x - (↑b + ↑x_1)| = …
  have g (x : ℝ) : u + x - m = b + x := by simp [f]; /-> ⊢ ↑m + ↑b + x - ↑m = ↑b + x -/ ring
  simp [sum_range] at h1 h2 h3 h4
  --> h1 : ∑ i, ∑ i_1, |↑↑i - ↑↑i_1| = ↑u * ((↑u ^ 2 - 1) / 4 + (↑u ^ 2 - 1) / 12)
  --> h2 : ∑ i, ∑ i_1, |↑↑i - ↑↑i_1| = ↑d * ((↑d ^ 2 - 1) / 4 + (↑d ^ 2 - 1) / 12)
  --> h3 : ∑ i, ∑ i_1, |↑b + ↑↑i - ↑↑i_1| = ↑d * ((↑b + (↑d - ↑u) / 2) ^ 2 + (↑u ^ 2 - 1) / 4 + (↑d ^ 2 - 1) / 12)
  --> h4 : ∑ i, ∑ i_1, |↑↑i - (↑b + ↑↑i_1)| = ↑d * ((↑b + (↑d - ↑u) / 2) ^ 2 + (↑u ^ 2 - 1) / 4 + (↑d ^ 2 - 1) / 12)
  simp [spread, Fin.sum_univ_add, sea, seaSpin, sum_add_distrib, g, h1, h2, h3, h4]
  --> ⊢ ↑u * ((↑u ^ 2 - 1) / 4 + (↑u ^ 2 - 1) / 12) + ↑d * … + (↑d * ((↑b + (↑d - ↑u) / 2) ^ 2 + (↑u ^ 2 - 1) / 4 + (↑d ^ 2 - 1) / 12) + ↑d * ((↑d ^ 2 - 1) / 4 + (↑d ^ 2 - 1) / 12)) = (↑u ^ 3 - ↑u + ↑d ^ 3 - ↑d) / 3 + 2 * ↑d * ((↑b + (↑d - ↑u) / 2) ^ 2 + (↑u ^ 2 - 1) / 4 + (↑d ^ 2 - 1) / 12)
  ring

lemma w_sum : ∑ x : Fin L, ∑ y, w x y = (L ^ 3 - L) / 12 := by
  have h := triangular (sea_low (L := L) (u := L) (m := 0) (by simp) le_rfl fun _ => 1)
  --> h : amp (hop fun x => 1) (seaSpin L) (sea L 0) * 2 = ↑(spread (sea L 0) univ) * amp (fun x => 1) (seaSpin L) (sea L 0)
  have e := @sea_ne L _ L 0
  --> e : amp (fun s => ∏ x, z x ^ (↑0 * ↑↑(s x))) (seaSpin L) (sea L 0) ≠ 0
  have : amp (hop fun _ => 1) (@seaSpin L L) (sea L 0) = (∑ x : Fin L, ∑ y, w x y) * 2 * amp (fun _ => 1) (@seaSpin L L) (sea L 0) := by
    simp only [amp, hop, ← sum_mul, mul_sum _ _ (_ * (2 : ℂ))]
    --> ⊢ ∑ x, ↑↑(Perm.sign x) * ((∑ i, ∑ i_1, w i i_1) * (1 + 1)) * wave (sea L 0) x = ∑ i, (∑ x, ∑ y, w x y) * 2 * (↑↑(Perm.sign i) * 1 * wave (sea L 0) i)
    congr! 1; /-> x✝ : Perm (Fin L);  a✝ : x✝ ∈ univ  ⊢ ↑↑(Perm.sign x✝) * ((∑ i, ∑ i_1, w i i_1) * (1 + 1)) * wave (sea L 0) x✝ = (∑ x, ∑ y, w x y) * 2 * (↑↑(Perm.sign x✝) * 1 * wave (sea L 0) x✝) -/ ring
  --> this : amp (hop fun x => 1) (seaSpin L) (sea L 0) = (∑ x, ∑ y, w x y) * 2 * amp (fun x => 1) (seaSpin L) (sea L 0)
  rw [this, sea_spread (b := L) (add_zero L).symm (by simp) le_rfl] at h
  --> h : (∑ x, ∑ y, w x y) * 2 * … * 2 = ↑((↑L ^ 3 - ↑L + ↑0 ^ 3 - ↑0) / 3 + 2 * ↑0 * ((↑L + (↑0 - ↑L) / 2) ^ 2 + (↑L ^ 2 - 1) / 4 + (↑0 ^ 2 - 1) / 12)) * amp (fun x => 1) (seaSpin L) (sea L 0)
  simp at e h
  --> e : ¬amp (fun s => 1) (seaSpin L) (sea L 0) = 0;  h : … = (↑L ^ 3 - ↑L) / 3 * …
  grind

def energy (s : Fin L → Fin 2) (k : Fin L → ℤ) : ℝ :=
  (π / L) ^ 2 * (spread k univ / 2 - (L ^ 3 - L) / 8) - field * (L / 2 - ∑ i, (s i).1)

lemma amp_ham {ψ s} {k : Fin L → ℤ} (H : Low ψ s k) (E : ℝ) :
    amp ((algebraMap ℝ _ E - hamiltonian L) *ᵥ ψ) s k = (E - energy s k) * amp ψ s k := by
  trans (E + (π / L) ^ 2 * ((L ^ 3 - L) / 8) + field * ∑ x, (1 / 2 - (s x).1 : ℂ)) * amp ψ s k - (π / L) ^ 2 * amp (hop ψ) s k
  --> ⊢ … = (↑E + (↑π / ↑L) ^ 2 * ((↑L ^ 3 - ↑L) / 8) + ↑field * ∑ x, (1 / 2 - ↑↑(s x))) * amp ψ s k - (↑π / ↑L) ^ 2 * amp (hop ψ) s k
  · rw [amp, amp, amp, mul_sum (ι := Perm _), mul_sum (ι := Perm _), ← sum_sub_distrib]
    --> ⊢ ∑ p, ↑↑(Perm.sign p) * … (s ∘ ⇑(Equiv.symm p)) * wave k p = ∑ x, (… * (↑↑(Perm.sign x) * ψ (s ∘ ⇑(Equiv.symm x)) * wave k x) - (↑π / ↑L) ^ 2 * (↑↑(Perm.sign x) * hop ψ (s ∘ ⇑(Equiv.symm x)) * wave k x))
    congr! 1 with p
    --> p : Perm (Fin L);  a✝ : p ∈ univ
    --> ⊢ … = … * (↑↑(Perm.sign p) * ψ (s ∘ ⇑(Equiv.symm p)) * wave k p) - (↑π / ↑L) ^ 2 * (↑↑(Perm.sign p) * hop ψ (s ∘ ⇑(Equiv.symm p)) * wave k p)
    rw [Matrix.sub_mulVec, Pi.sub_apply, act, w_sum, ← Equiv.sum_comp p.symm fun x => (1 / 2 - (s x).1 : ℂ)]
    --> ⊢ ↑↑(Perm.sign p) * (((algebraMap ℝ (Operator (Fin L))) E *ᵥ ψ) (s ∘ ⇑(Equiv.symm p)) - ((↑π / ↑L) ^ 2 * (hop ψ (s ∘ ⇑(Equiv.symm p)) - (↑L ^ 3 - ↑L) / 12 * ψ (s ∘ ⇑(Equiv.symm p)) * (3 / 2)) - (↑field * ∑ x, (1 / 2 - ↑↑((s ∘ ⇑(Equiv.symm p)) x))) * ψ (s ∘ ⇑(Equiv.symm p)))) * wave k p = (… + ↑field * ∑ i, (1 / 2 - ↑↑(s ((Equiv.symm p) i)))) * … - …
    simp [Algebra.algebraMap_eq_smul_one, Matrix.smul_mulVec]
    --> ⊢ ↑↑(Perm.sign p) * (↑E * ψ (s ∘ ⇑(Equiv.symm p)) - (… - ↑field * (↑L * 2⁻¹ - ∑ x, ↑↑(s ((Equiv.symm p) x))) * ψ (s ∘ ⇑(Equiv.symm p)))) * wave k p = (… + ↑field * (↑L * 2⁻¹ - ∑ x, ↑↑(s ((Equiv.symm p) x)))) * … - …
    ring
  --> ⊢ (↑E + (↑π / ↑L) ^ 2 * ((↑L ^ 3 - ↑L) / 8) + ↑field * ∑ x, (1 / 2 - ↑↑(s x))) * amp ψ s k - (↑π / ↑L) ^ 2 * amp (hop ψ) s k = (↑E - ↑(energy s k)) * amp ψ s k
  · simp [energy]
    --> ⊢ (… + ↑field * (↑L * 2⁻¹ - ∑ x, ↑↑(s x))) * amp ψ s k - (↑π / ↑L) ^ 2 * amp (hop ψ) s k = (↑E - ((↑π / ↑L) ^ 2 * (↑(spread k univ) / 2 - (↑L ^ 3 - ↑L) / 8) - ↑field * (↑L / 2 - ∑ x, ↑↑(s x)))) * amp ψ s k
    linear_combination -(π / L) ^ 2 / 2 * triangular H

open scoped MatrixOrder ComplexOrder in
lemma mean_ge_iff (b : ℝ) : (∀ ψ, IsState ψ → b ≤ mean (hamiltonian L) ψ) ↔ ∀ E ∈ spectrum ℝ (hamiltonian L), b ≤ E := by
  constructor
  --> ⊢ (∀ (ψ : (Fin L → Fin 2) → ℂ), IsState ψ → b ≤ mean (hamiltonian L) ψ) → ∀ E ∈ spectrum ℝ (hamiltonian L), b ≤ E
  · rw [herm.spectrum_real_eq_range_eigenvalues]
    --> ⊢ (∀ (ψ : (Fin L → Fin 2) → ℂ), IsState ψ → b ≤ mean (hamiltonian L) ψ) → ∀ E ∈ Set.range ⋯.eigenvalues, b ≤ E
    rintro h _ ⟨i, rfl⟩
    --> h : ∀ (ψ : (Fin L → Fin 2) → ℂ), IsState ψ → b ≤ mean (hamiltonian L) ψ;  i : Fin L → Fin 2
    --> ⊢ b ≤ ⋯.eigenvalues i
    rw [herm.eigenvalues_eq]
    --> ⊢ b ≤ RCLike.re (star (⋯.eigenvectorBasis i).ofLp ⬝ᵥ hamiltonian L *ᵥ (⋯.eigenvectorBasis i).ofLp)
    apply h
    --> ⊢ IsState (⋯.eigenvectorBasis i).ofLp
    simp [IsState, ← EuclideanSpace.norm_sq_eq]
  --> ⊢ (∀ E ∈ spectrum ℝ (hamiltonian L), b ≤ E) → ∀ (ψ : (Fin L → Fin 2) → ℂ), …
  · intro h ψ e
    --> h : ∀ E ∈ spectrum ℝ (hamiltonian L), b ≤ E;  ψ : (Fin L → Fin 2) → ℂ;  e : IsState ψ
    have := (Matrix.le_iff.1 (algebraMap_le_of_le_spectrum h herm)).re_dotProduct_nonneg ψ
    --> this : 0 ≤ RCLike.re (star ψ ⬝ᵥ (hamiltonian L - (algebraMap ℝ (Operator (Fin L))) b) *ᵥ ψ)
    have e : star ψ ⬝ᵥ ψ = 1 := by
      simp [dotProduct, Complex.conj_mul']
      --> ⊢ ∑ x, ↑‖ψ x‖ ^ 2 = 1
      exact mod_cast e
    simpa [Matrix.sub_mulVec, Algebra.algebraMap_eq_smul_one, Matrix.smul_mulVec, e, mean] using this

/-- Every eigenvalue is the energy of a set of distinct orbitals. -/
lemma spectrum_sub {E} (h : E ∈ spectrum ℝ (hamiltonian L)) :
    ∃ s k, (∀ i j : Fin L, s i = s j → k i = k j → i = j) ∧ E = energy s k := by
  obtain ⟨ψ, a, b⟩ := Matrix.exists_mulVec_eq_zero_iff (M := algebraMap ℝ _ E - hamiltonian L).2
    (by simpa [spectrum.mem_iff, Matrix.isUnit_iff_isUnit_det] using h)
  --> ψ : (Fin L → Fin 2) → ℂ;  a : ψ ≠ 0
  --> b : ((algebraMap ℝ (Operator (Fin L))) E - hamiltonian L) *ᵥ ψ = 0
  obtain ⟨s, a⟩ := Function.ne_iff.1 a
  --> s : Fin L → Fin 2;  a : ψ s ≠ 0 s
  obtain ⟨k, l, a⟩ := complete a
  --> k : Fin L → ℤ;  l : Low ψ s k;  a : amp ψ s k ≠ 0
  refine ⟨s, k, fun i j x y => by_contra fun h => a (pauli h x y), ?_⟩
  --> ⊢ E = energy s k
  have := amp_ham l E
  --> this : amp (((algebraMap ℝ (Operator (Fin L))) E - hamiltonian L) *ᵥ ψ) s k = (↑E - ↑(energy s k)) * amp ψ s k
  rw [b, amp] at this
  --> this : ∑ p, ↑↑(Perm.sign p) * 0 (s ∘ ⇑(Equiv.symm p)) * wave k p = (↑E - ↑(energy s k)) * amp ψ s k
  simpa [a, sub_eq_zero] using this

/-! ## The lower bound -/

/-- The Pauli principle spreads the momenta. Induct by removing the least or the greatest one. -/
lemma spread_ge {s : Fin L → Fin 2} {k : Fin L → ℤ} (H : ∀ i j, s i = s j → k i = k j → i = j) {d : ℕ} (hd : #{i | s i = 1} = d) (n : ℕ) (S) (hS : #S = n) :
    n ^ 3 / 3 - min (d : ℝ) (n / 2) * n ^ 2 / 2 + 2 / 3 * min (d : ℝ) (n / 2) ^ 3 - n ^ 2 ≤ spread k S := by
  induction n generalizing S with
  --> hS : #S = 0
  --> ⊢ ↑0 ^ 3 / 3 - min (↑d) (↑0 / 2) * ↑0 ^ 2 / 2 + 2 / 3 * min (↑d) (↑0 / 2) ^ 3 - ↑0 ^ 2 ≤ spread k S
  | zero => simp_all [spread]
  | succ n e =>
    --> e : ∀ (S : Finset (Fin L)), #S = n → ↑n ^ 3 / 3 - min (↑d) (↑n / 2) * ↑n ^ 2 / 2 + 2 / 3 * min (↑d) (↑n / 2) ^ 3 - ↑n ^ 2 ≤ spread k S
    --> hS : #S = n + 1
    --> ⊢ ↑(n + 1) ^ 3 / 3 - min (↑d) (↑(n + 1) / 2) * ↑(n + 1) ^ 2 / 2 + 2 / 3 * min (↑d) (↑(n + 1) / 2) ^ 3 - ↑(n + 1) ^ 2 ≤ spread k S
    obtain ⟨a, ha, A⟩ := S.exists_min_image k (card_pos.1 (by omega))
    --> a : Fin L;  ha : a ∈ S;  A : ∀ x' ∈ S, k a ≤ k x'
    obtain ⟨b, hb, B⟩ := S.exists_max_image k ⟨a, ha⟩
    --> b : Fin L;  hb : b ∈ S;  B : ∀ x' ∈ S, k x' ≤ k b
    have W (t) : #{i ∈ S | s i = t} ≤ #(Icc (k a) (k b)) :=
      card_le_card_of_injOn k (fun i => by grind) fun i _ j _ => by grind
    have W : (n - d : ℝ) ≤ k b - k a ∧ (n - 1 : ℝ) ≤ 2 * (k b - k a) := by
      have h := card_eq_sum_card_fiberwise (f := s) (s := S) (t := univ) (by simp)
      --> h : #S = ∑ b, #({a ∈ S | s a = b})
      have := card_le_card (filter_subset_filter (s · = 1) S.subset_univ)
      --> this : #({x ∈ S | s x = 1}) ≤ #{x | s x = 1}
      have := A b hb
      --> this : k a ≤ k b
      simp only [Fin.sum_univ_two, Fin.forall_fin_two, Int.card_Icc] at h W
      --> h : #S = #({a ∈ S | s a = 0}) + #({a ∈ S | s a = 1})
      --> W : #({i ∈ S | s i = 0}) ≤ (k b + 1 - k a).toNat ∧ #({i ∈ S | s i = 1}) ≤ (k b + 1 - k a).toNat
      have : n - d ≤ k b - k a ∧ n - 1 ≤ 2 * (k b - k a) := by omega
      exact mod_cast this
    have R (a) (h : a ∈ S) : spread k S = spread k (S.erase a) + 2 * ∑ i ∈ S, |(k i - k a : ℝ)| := by
      simp [spread, sum_erase_eq_sub h, abs_sub_comm]; /-> ⊢ ∑ i ∈ S, ∑ j ∈ S, |↑(k i) - ↑(k j)| = ∑ x ∈ S, ∑ j ∈ S, |↑(k x) - ↑(k j)| - ∑ x ∈ S, |↑(k a) - ↑(k x)| - ∑ j ∈ S, |↑(k a) - ↑(k j)| + 2 * ∑ x ∈ S, |↑(k a) - ↑(k x)| -/ ring
    have T : ∑ i ∈ S, |(k i - k a : ℝ)| + ∑ i ∈ S, |(k i - k b : ℝ)| = ∑ i ∈ S, (k b - k a : ℝ) := by
      rw [← sum_add_distrib]
      --> ⊢ ∑ x ∈ S, (|↑(k x) - ↑(k a)| + |↑(k x) - ↑(k b)|) = ∑ i ∈ S, (↑(k b) - ↑(k a))
      congr! 1; norm_cast; /-> a✝ : x✝ ∈ S  ⊢ |k x✝ - k a| + |k x✝ - k b| = k b - k a -/ grind
    simp only [sum_const, hS, nsmul_eq_mul] at T
    --> T : ∑ i ∈ S, |↑(k i) - ↑(k a)| + ∑ i ∈ S, |↑(k i) - ↑(k b)| = ↑(n + 1) * (↑(k b) - ↑(k a))
    have ea := e (S.erase a) (by grind)
    --> ea : ↑n ^ 3 / 3 - min (↑d) (↑n / 2) * ↑n ^ 2 / 2 + 2 / 3 * min (↑d) (↑n / 2) ^ 3 - ↑n ^ 2 ≤ spread k (S.erase a)
    have eb := e (S.erase b) (by grind)
    --> eb : ↑n ^ 3 / 3 - min (↑d) (↑n / 2) * ↑n ^ 2 / 2 + 2 / 3 * min (↑d) (↑n / 2) ^ 3 - ↑n ^ 2 ≤ spread k (S.erase b)
    have := R a ha
    --> this : spread k S = spread k (S.erase a) + 2 * ∑ i ∈ S, |↑(k i) - ↑(k a)|
    have := R b hb
    --> this : spread k S = spread k (S.erase b) + 2 * ∑ i ∈ S, |↑(k i) - ↑(k b)|
    have := n.cast_nonneg (α := ℝ)
    --> this : 0 ≤ ↑n
    push_cast at *
    --> T : ∑ i ∈ S, |↑(k i) - ↑(k a)| + ∑ i ∈ S, |↑(k i) - ↑(k b)| = (↑n + 1) * (↑(k b) - ↑(k a))
    --> ⊢ (↑n + 1) ^ 3 / 3 - min (↑d) ((↑n + 1) / 2) * (↑n + 1) ^ 2 / 2 + 2 / 3 * min (↑d) ((↑n + 1) / 2) ^ 3 - (↑n + 1) ^ 2 ≤ spread k S
    obtain h | h : (2 * d : ℝ) ≤ n ∨ (n + 1 : ℝ) ≤ 2 * d := by norm_cast; /-> ⊢ 2 * d ≤ n ∨ n + 1 ≤ 2 * d -/ omega
    · rw [min_eq_left (by linarith)] at ea eb ⊢
      --> ea : ↑n ^ 3 / 3 - ↑d * ↑n ^ 2 / 2 + 2 / 3 * ↑d ^ 3 - ↑n ^ 2 ≤ spread k (S.erase a)
      --> eb : ↑n ^ 3 / 3 - ↑d * ↑n ^ 2 / 2 + 2 / 3 * ↑d ^ 3 - ↑n ^ 2 ≤ spread k (S.erase b)
      --> ⊢ (↑n + 1) ^ 3 / 3 - ↑d * (↑n + 1) ^ 2 / 2 + 2 / 3 * ↑d ^ 3 - (↑n + 1) ^ 2 ≤ spread k S
      nlinarith [W.1]
    · rw [min_eq_right (by linarith)] at ea eb ⊢
      --> ea : ↑n ^ 3 / 3 - ↑n / 2 * ↑n ^ 2 / 2 + 2 / 3 * (↑n / 2) ^ 3 - ↑n ^ 2 ≤ spread k (S.erase a)
      --> eb : ↑n ^ 3 / 3 - ↑n / 2 * ↑n ^ 2 / 2 + 2 / 3 * (↑n / 2) ^ 3 - ↑n ^ 2 ≤ spread k (S.erase b)
      --> ⊢ (↑n + 1) ^ 3 / 3 - (↑n + 1) / 2 * (↑n + 1) ^ 2 / 2 + 2 / 3 * ((↑n + 1) / 2) ^ 3 - (↑n + 1) ^ 2 ≤ spread k S
      nlinarith [W.2]

/-- A lower bound on every circle. -/
theorem finite_lower {x : ℝ} (h0 : 0 ≤ field) (hx : 0 ≤ x) (h : π ^ 2 * (1 / 4 - x ^ 2) ≤ field) :
    ∀ ψ, IsState ψ → L * (π ^ 2 / 24 - field / 2 - 2 / 3 * π ^ 2 * x ^ 3) - π ^ 2 / 2 ≤ mean (hamiltonian L) ψ := by
  refine (mean_ge_iff _).2 fun E e => ?_
  --> E : ℝ;  e : E ∈ spectrum ℝ (hamiltonian L)
  --> ⊢ ↑L * (π ^ 2 / 24 - field / 2 - 2 / 3 * π ^ 2 * x ^ 3) - π ^ 2 / 2 ≤ E
  obtain ⟨s, k, H, rfl⟩ := spectrum_sub e
  --> s : Fin L → Fin 2;  k : Fin L → ℤ;  H : ∀ (i j : Fin L), s i = s j → k i = k j → i = j
  --> e : energy s k ∈ spectrum ℝ (hamiltonian L)
  --> ⊢ ↑L * (π ^ 2 / 24 - field / 2 - 2 / 3 * π ^ 2 * x ^ 3) - π ^ 2 / 2 ≤ energy s k
  have a := spread_ge H (d := ∑ i, (s i).1) (by rw [card_filter]; congr! 1; grind) L univ (by simp)
  --> a : ↑L ^ 3 / 3 - min (↑(∑ i, ↑(s i))) (↑L / 2) * ↑L ^ 2 / 2 + 2 / 3 * min (↑(∑ i, ↑(s i))) (↑L / 2) ^ 3 - ↑L ^ 2 ≤ spread k univ
  have l : (0 : ℝ) < L := mod_cast NeZero.pos L
  unfold energy
  --> ⊢ … ≤ (π / ↑L) ^ 2 * (spread k univ / 2 - (↑L ^ 3 - ↑L) / 8) - field * (↑L / 2 - ↑(∑ i, ↑(s i)))
  generalize ∑ i, (s i).1 = d at *
  --> d : ℕ
  --> a : ↑L ^ 3 / 3 - min (↑d) (↑L / 2) * ↑L ^ 2 / 2 + 2 / 3 * min (↑d) (↑L / 2) ^ 3 - ↑L ^ 2 ≤ spread k univ
  --> ⊢ … ≤ … - field * (↑L / 2 - ↑d)
  obtain ⟨y, hy, e⟩ : ∃ y ≥ 0, min (d : ℝ) (L / 2) = y * L := ⟨min (d : ℝ) (L / 2) / L, by positivity, by field_simp⟩
  have b := e ▸ min_le_left ..
  --> b : y * ↑L ≤ ↑d
  grw [← a, ← b, e]
  --> ⊢ … ≤ (π / ↑L) ^ 2 * ((↑L ^ 3 / 3 - y * ↑L * ↑L ^ 2 / 2 + 2 / 3 * (y * ↑L) ^ 3 - ↑L ^ 2) / 2 - (↑L ^ 3 - ↑L) / 8) - field * (↑L / 2 - y * ↑L)
  have : 0 ≤ L * (π ^ 2 * (y - x) ^ 2 * (y + 2 * x) / 3 + (field - π ^ 2 * (1 / 4 - x ^ 2)) * y) + π ^ 2 / L / 8 := by
    have := sub_nonneg.2 h
    --> this : 0 ≤ field - π ^ 2 * (1 / 4 - x ^ 2)
    positivity
  refine sub_nonneg.1 (this.trans_eq ?_)
  --> ⊢ ↑L * (π ^ 2 * (y - x) ^ 2 * (y + 2 * x) / 3 + (field - π ^ 2 * (1 / 4 - x ^ 2)) * y) + π ^ 2 / ↑L / 8 = … - (↑L * (π ^ 2 / 24 - field / 2 - 2 / 3 * π ^ 2 * x ^ 3) - π ^ 2 / 2)
  field_simp
  --> ⊢ 2 ^ 2 * (↑L ^ 2 * (π ^ 2 * (y - x) ^ 2 * (y + x * 2) * 4 + y * 3 * (field * 4 - π ^ 2 * (1 - x ^ 2 * 4))) * 8 + π ^ 2 * 3 * 4) * 24 = 4 * ((π ^ 2 * (↑L * 8 * (↑L * (2 - y * 3 + y ^ 3 * 2 ^ 2) - 2 * 3) - 2 ^ 2 * 3 * (↑L ^ 2 - 1)) - ↑L ^ 2 * 2 * 3 * field * 8 * (1 - y * 2)) * 24 - ↑L * 2 * 8 * (↑L * (3 * (π ^ 2 * 2 - field * 24) - π ^ 2 * x ^ 3 * 2 ^ 2 * 24) - π ^ 2 * 3 * 24))
  ring

open Filter in
theorem lower {x b : ℝ} (h0 : 0 ≤ field) (hx : 0 ≤ x) (h : π ^ 2 * (1 / 4 - x ^ 2) ≤ field)
    (hb : b < π ^ 2 / 24 - field / 2 - 2 / 3 * π ^ 2 * x ^ 3) : Claim b := by
  filter_upwards [eventually_ne_atTop 0, (tendsto_natCast_atTop_atTop.atTop_mul_const (sub_pos.2 hb)).eventually_ge_atTop (π ^ 2 / 2)] with L l e ψ s
  --> L : ℕ;  l : L ≠ 0;  e : π ^ 2 / 2 ≤ ↑L * (π ^ 2 / 24 - field / 2 - 2 / 3 * π ^ 2 * x ^ 3 - b)
  --> ψ : (Fin L → Fin 2) → ℂ;  s : IsState ψ  ⊢ ↑L * b ≤ mean (hamiltonian L) ψ
  linarith [@finite_lower L ⟨l⟩ x h0 hx h ψ s]

/-- The exact energy per site. Above the saturation field `π² / 4` the square root is zero. -/
def e₀ := π ^ 2 / 24 - field / 2 - √(π ^ 2 - 4 * field) ^ 3 / (12 * π)

theorem claim_of_lt (h : 0 ≤ field) {b} (hb : b < e₀) : Claim b := by
  apply lower (x := √(π ^ 2 - 4 * field) / (2 * π)) h (by positivity)
  --> ⊢ π ^ 2 * (1 / 4 - (√(π ^ 2 - 4 * field) / (2 * π)) ^ 2) ≤ field
  · have := sq_sqrt' (x := π ^ 2 - 4 * field) ▸ le_max_left ..
    --> this : π ^ 2 - 4 * field ≤ √(π ^ 2 - 4 * field) ^ 2
    field_simp
    --> ⊢ π ^ 2 * 2 ^ 2 - 4 * √(π ^ 2 - 4 * field) ^ 2 ≤ 4 * field * 2 ^ 2
    linarith
  --> ⊢ b < π ^ 2 / 24 - field / 2 - 2 / 3 * π ^ 2 * (√(π ^ 2 - 4 * field) / (2 * π)) ^ 3
  · refine hb.trans_eq ?_
    --> ⊢ e₀ = π ^ 2 / 24 - field / 2 - 2 / 3 * π ^ 2 * (√(π ^ 2 - 4 * field) / (2 * π)) ^ 3
    unfold e₀; field_simp; /-> ⊢ 2 * (π * (π ^ 2 * 2 - 24 * field) * 12 - 24 * 2 * √(π ^ 2 - field * 4) ^ 3) * 3 = 12 * (π * 2 * (π ^ 2 * 2 - 24 * field) * 3 - 24 * √(π ^ 2 - field * 4) ^ 3) -/ ring

/-! ## The matching upper bound -/

/-- The energy of the nested seas is an eigenvalue. -/
lemma sea_mem {u m} (a : m ≤ u) (b : L ≤ u + m) : energy (@seaSpin L u) (sea u m) ∈ spectrum ℝ (hamiltonian L) := by
  intro h
  --> h : energy (seaSpin u) (sea u m) ∈ resolventSet ℝ (hamiltonian L)  ⊢ False
  obtain ⟨ψ, e⟩ := Matrix.mulVec_surjective_iff_isUnit.2 h fun s => ∏ x, z x ^ (m * s x : ℤ)
  --> ψ : (Fin L → Fin 2) → ℂ
  --> e : ((algebraMap ℝ (Operator (Fin L))) (energy (seaSpin u) (sea u m)) - hamiltonian L) *ᵥ ψ = fun s => ∏ x, z x ^ (↑m * ↑↑(s x))
  apply @sea_ne L _ u m
  --> ⊢ amp (fun s => ∏ x, z x ^ (↑m * ↑↑(s x))) (seaSpin u) (sea u m) = 0
  rw [← e, amp_ham (sea_low a b ψ)]
  --> ⊢ (↑(energy (seaSpin u) (sea u m)) - ↑(energy (seaSpin u) (sea u m))) * amp ψ (seaSpin u) (sea u m) = 0
  simp

open Filter in
theorem upper {x b : ℝ} (hx : 0 ≤ x) (h : x ≤ 1 / 2) (H : Claim b) :
    b ≤ π ^ 2 * (1 / 24 - x / 4 + x ^ 3 / 3) - field * (1 / 2 - x) := by
  let f (v : ℝ × ℝ × ℝ) := π ^ 2 * (1 / 24 - v.1 / 4 + v.1 ^ 3 / 3 + v.1 * (v.1 + v.2.1 - 1 / 2) ^ 2 - v.2.2 ^ 2 * (1 / 24 + v.1 / 3)) - field * (1 / 2 - v.1)
  have h := sub_nonneg.2 h
  --> h : 0 ≤ 1 / 2 - x
  have T := ((by fun_prop : Continuous f).tendsto _).comp <| ((tendsto_nat_floor_mul_div_atTop hx).prodMk_nhds
    ((tendsto_nat_floor_mul_div_atTop h).prodMk_nhds tendsto_inv_atTop_zero)).comp tendsto_natCast_atTop_atTop
  --> T : Tendsto (f ∘ (fun c => (↑⌊x * c⌋₊ / c, ↑⌊(1 / 2 - x) * c⌋₊ / c, c⁻¹)) ∘ Nat.cast) atTop (nhds (f (x, 1 / 2 - x, 0)))
  refine (ge_of_tendsto T ?_).trans (by simp [f])
  --> ⊢ ∀ᶠ (c : ℕ) in atTop, b ≤ (f ∘ (fun c => (↑⌊x * c⌋₊ / c, ↑⌊(1 / 2 - x) * c⌋₊ / c, c⁻¹)) ∘ Nat.cast) c
  filter_upwards [eventually_ne_atTop 0, H] with L l H
  --> L : ℕ;  l : L ≠ 0;  H : ∀ (ψ : (Fin L → Fin 2) → ℂ), IsState ψ → ↑L * b ≤ mean (hamiltonian L) ψ
  --> ⊢ b ≤ (f ∘ (fun c => (↑⌊x * c⌋₊ / c, ↑⌊(1 / 2 - x) * c⌋₊ / c, c⁻¹)) ∘ Nat.cast) L
  have : NeZero L := ⟨l⟩
  have l : (0 : ℝ) < L := by positivity
  have e : ⌊(1 / 2 - x) * L⌋₊ + 2 * ⌊x * L⌋₊ ≤ L := by
    rify
    --> ⊢ ↑⌊(1 / 2 - x) * ↑L⌋₊ + 2 * ↑⌊x * ↑L⌋₊ ≤ ↑L
    nlinarith [Nat.floor_le (mul_nonneg hx l.le), Nat.floor_le (mul_nonneg h l.le)]
  dsimp only [Function.comp]
  --> ⊢ b ≤ f (↑⌊x * ↑L⌋₊ / ↑L, ↑⌊(1 / 2 - x) * ↑L⌋₊ / ↑L, (↑L)⁻¹)
  generalize ⌊(1 / 2 - x) * L⌋₊ = a, ⌊x * L⌋₊ = d at e
  --> a d : ℕ;  e : a + 2 * d ≤ L  ⊢ b ≤ f (↑d / ↑L, ↑a / ↑L, (↑L)⁻¹)
  obtain ⟨u, hu⟩ : ∃ u, L = u + d := ⟨L - d, by omega⟩
  have D : ∑ i : Fin L, (seaSpin u i).1 = d := by subst hu; /-> l✝ : u + d ≠ 0;  H : ∀ (ψ : (Fin (u + d) → Fin 2) → ℂ), IsState ψ → ↑(u + d) * b ≤ mean (hamiltonian (u + d)) ψ;  this : NeZero (u + d);  l : 0 < ↑(u + d);  e : a + 2 * d ≤ u + d -/ simp [Fin.sum_univ_add, seaSpin]
  refine le_of_mul_le_mul_left (((mean_ge_iff _).1 H _ (sea_mem (u := u) (m := u - a) (by omega) (by omega))).trans_eq ?_) l
  --> ⊢ energy (seaSpin u) (sea u (u - a)) = ↑L * f (↑d / ↑L, ↑a / ↑L, (↑L)⁻¹)
  rw [energy, D, sea_spread (b := a) hu (by omega) (by omega), show (u : ℝ) = L - d by simp [hu]]
  --> ⊢ (π / ↑L) ^ 2 * ((((↑L - ↑d) ^ 3 - (↑L - ↑d) + ↑d ^ 3 - ↑d) / 3 + 2 * ↑d * ((↑a + (↑d - (↑L - ↑d)) / 2) ^ 2 + ((↑L - ↑d) ^ 2 - 1) / 4 + (↑d ^ 2 - 1) / 12)) / 2 - (↑L ^ 3 - ↑L) / 8) - field * (↑L / 2 - ↑d) = ↑L * f (↑d / ↑L, ↑a / ↑L, (↑L)⁻¹)
  simp only [f]
  --> ⊢ … = ↑L * (π ^ 2 * (1 / 24 - ↑d / ↑L / 4 + (↑d / ↑L) ^ 3 / 3 + ↑d / ↑L * (↑d / ↑L + ↑a / ↑L - 1 / 2) ^ 2 - (↑L)⁻¹ ^ 2 * (1 / 24 + ↑d / ↑L / 3)) - field * (1 / 2 - ↑d / ↑L))
  field_simp
  ring

theorem le_of_claim (h : 0 ≤ field) {b} (hb : Claim b) : b ≤ e₀ := by
  have a : √(π ^ 2 - 4 * field) ≤ π := sqrt_le_iff.2 ⟨pi_pos.le, by linarith⟩
  have e : √(π ^ 2 - 4 * field) ^ 3 = √(π ^ 2 - 4 * field) * (π ^ 2 - 4 * field) := by
    obtain h | h := le_total (π ^ 2 - 4 * field) 0
    --> h : π ^ 2 - 4 * field ≤ 0
    · simp [sqrt_eq_zero_of_nonpos h]
    --> h : 0 ≤ π ^ 2 - 4 * field
    · rw [pow_succ', sq_sqrt h]
  unfold e₀
  --> ⊢ b ≤ π ^ 2 / 24 - field / 2 - √(π ^ 2 - 4 * field) ^ 3 / (12 * π)
  have := sqrt_nonneg (π ^ 2 - 4 * field)
  --> this : 0 ≤ √(π ^ 2 - 4 * field)
  generalize √_ = q at *
  --> q : ℝ;  a : q ≤ π;  e : q ^ 3 = q * (π ^ 2 - 4 * field);  this : 0 ≤ q
  --> ⊢ b ≤ π ^ 2 / 24 - field / 2 - q ^ 3 / (12 * π)
  refine (upper (x := q / (2 * π)) (by positivity) (by field_simp; exact a) hb).trans_eq ?_
  --> ⊢ π ^ 2 * (1 / 24 - q / (2 * π) / 4 + (q / (2 * π)) ^ 3 / 3) - field * (1 / 2 - q / (2 * π)) = …
  field_simp
  --> ⊢ (π ^ 2 * 2 ^ 2 * (π * 2 * 4 - 24 * q) * 3 + 24 * q ^ 3 * 4 - 24 * 2 ^ 2 * 4 * 3 * field * (π - q)) * 12 = 2 ^ 2 * 4 * 3 * (π * (π ^ 2 * 2 - 24 * field) * 12 - 24 * q ^ 3 * 2)
  grind

theorem both (h : 0 ≤ field) {a b} (e : a < e₀ ∧ e₀ < b) : Claim a ∧ ¬Claim b :=
  ⟨claim_of_lt h e.1, fun H => (le_of_claim h H).not_gt e.2⟩

/-! ## Decimal digits of `e₀`, by exact integer arithmetic in the kernel -/

/-- The two properties of a polynomial with natural coefficients that we need. -/
def NatPoly (f : ℕ → ℕ) := Monotone f ∧ ∀ n a b, a ≡ b [MOD n] → f a ≡ f b [MOD n]

lemma NatPoly.const (n) : NatPoly fun _ => n := ⟨monotone_const, fun _ _ _ _ => rfl⟩
lemma NatPoly.id : NatPoly fun a => a := ⟨monotone_id, fun _ _ _ h => h⟩
lemma NatPoly.add {f g} (F : NatPoly f) (G : NatPoly g) : NatPoly fun a => f a + g a :=
  ⟨F.1.add G.1, fun n a b h => (F.2 n a b h).add (G.2 n a b h)⟩
lemma NatPoly.mul {f g} (F : NatPoly f) (G : NatPoly g) : NatPoly fun a => f a * g a :=
  ⟨F.1.mul' G.1, fun n a b h => (F.2 n a b h).mul (G.2 n a b h)⟩

/-- `force n k` is `k n`, but makes the kernel evaluate `n` first. -/
def force {α : Type} (n : ℕ) (k : ℕ → α) : α := Nat.rec (k 0) (fun m _ => k m.succ) n
@[simp] lemma force_eq {α : Type} (n) (k : ℕ → α) : force n k = k n := by cases n <;> rfl

/-- One value of a polynomial at a huge point `B` gives every small value by one division. -/
lemma NatPoly.eval {f} (F : NatPoly f) {a A B} (h : a ≤ A) (e : f A + A < B) : f B % (B - a) = f a := by
  have := F.1 h
  --> this : f a ≤ f A
  exact Nat.mod_eq_of_modEq (F.2 _ _ _ (Nat.modEq_sub (by omega))) (by omega)

/-- Gregory's series for `arctan (1 / m)` without its first `2 a` terms, times `m ^ (4 a)`. -/
def rest (m a : ℕ) : ℝ :=
  m ^ (4 * a) * (arctan (m : ℝ)⁻¹ - ∑ i ∈ range (2 * a), (-1) ^ i * ((m : ℝ)⁻¹ ^ (2 * i + 1) / (2 * i + 1)))

lemma rest_mem {m} (h : 1 < m) (a) : 0 ≤ rest m a ∧ rest m a ≤ 1 := by
  have l : (m : ℝ)⁻¹ < 1 := inv_lt_one_of_one_lt₀ (mod_cast h)
  have T := (hasSum_arctan (x := (m : ℝ)⁻¹) (by simpa using l)).tendsto_sum_nat
  --> T : Filter.Tendsto (fun n => ∑ i ∈ range n, (-1) ^ i * (↑m)⁻¹ ^ (2 * i + 1) / ↑(2 * i + 1)) Filter.atTop (nhds (arctan (↑m)⁻¹))
  push_cast [mul_div_assoc] at T
  --> T : Filter.Tendsto (fun n => ∑ x ∈ range n, (-1) ^ x * ((↑m)⁻¹ ^ (2 * x + 1) / (2 * ↑x + 1))) Filter.atTop (nhds (arctan (↑m)⁻¹))
  have A : Antitone fun i : ℕ => (m : ℝ)⁻¹ ^ (2 * i + 1) / (2 * i + 1) := fun i j e =>
    div_le_div₀ (by positivity) (pow_le_pow_of_le_one (by positivity) l.le (by omega)) (by positivity) (by gcongr)
  refine ⟨mul_nonneg (by positivity) (sub_nonneg.2 (A.alternating_series_le_tendsto T a)), ?_⟩
  --> ⊢ rest m a ≤ 1
  grw [rest, A.tendsto_le_alternating_series T a, sum_range_succ, add_sub_cancel_left, (even_two_mul a).neg_one_pow,
    div_le_self (by positivity) (by simp)]
  --> ⊢ ↑m ^ (4 * a) * (1 * (↑m)⁻¹ ^ (2 * (2 * a) + 1)) ≤ 1
  refine le_of_eq_of_le ?_ l.le
  --> ⊢ ↑m ^ (4 * a) * (1 * (↑m)⁻¹ ^ (2 * (2 * a) + 1)) = (↑m)⁻¹
  rw [inv_pow]
  --> ⊢ ↑m ^ (4 * a) * (1 * (↑m ^ (2 * (2 * a) + 1))⁻¹) = (↑m)⁻¹
  field_simp
  --> ⊢ ↑m ^ (4 * a) * ↑m = ↑m ^ (2 * (2 * a) + 1)
  ring

/-- `p / q` is the sum of the `n` pairs of terms from pair `a` on, rescaled. -/
def Block (m a n p q : ℕ) := 0 < q ∧ m ^ (4 * n) * rest m a * q = p + q * rest m (a + n)

lemma Block.append {m a n p q n' p' q'} (h : Block m a n p q) (e : Block m (a + n) n' p' q') :
    Block m a (n + n') (m ^ (4 * n') * p * q' + p' * q) (q * q') := by
  refine ⟨mul_pos h.1 e.1, ?_⟩
  --> ⊢ ↑m ^ (4 * (n + n')) * rest m a * ↑(q * q') = ↑(m ^ (4 * n') * p * q' + p' * q) + ↑(q * q') * rest m (a + (n + n'))
  push_cast [← add_assoc]
  --> ⊢ ↑m ^ (4 * (n + n')) * rest m a * (↑q * ↑q') = ↑m ^ (4 * n') * ↑p * ↑q' + ↑p' * ↑q + ↑q * ↑q' * rest m (a + n + n')
  linear_combination m ^ (4 * n') * q' * h.2 + q * e.2

def leafDen (n a : ℕ) : ℕ := Nat.rec 1 (fun i q => q * ((4 * (a + i) + 1) * (4 * (a + i) + 3))) n
def leafNum (m n a : ℕ) : ℕ := Nat.rec 0 (fun i p => m ^ 4 * p * ((4 * (a + i) + 1) * (4 * (a + i) + 3)) +
  m * ((m ^ 2 - 1) * (4 * (a + i) + 3) + 2) * leafDen i a) n

lemma leaf_poly (m n) : NatPoly (leafNum m n) ∧ NatPoly (leafDen n) := by
  induction n with
  --> ⊢ NatPoly (leafNum m 0) ∧ NatPoly (leafDen 0)
  | zero => exact ⟨.const 0, .const 1⟩
  | succ n e =>
    --> e : NatPoly (leafNum m n) ∧ NatPoly (leafDen n)
    --> ⊢ NatPoly (leafNum m (n + 1)) ∧ NatPoly (leafDen (n + 1))
    have h (r) : NatPoly fun a => 4 * (a + n) + r := .add (.mul (.const _) (.add .id (.const _))) (.const _)
    exact ⟨(((NatPoly.const _).mul e.1).mul ((h 1).mul (h 3))).add
      (((NatPoly.const m).mul (((NatPoly.const _).mul (h 3)).add (.const 2))).mul e.2), e.2.mul ((h 1).mul (h 3))⟩

lemma leaf_block {m} (h : 1 < m) (n a) : Block m a n (leafNum m n a) (leafDen n a) := by
  induction n with
  --> ⊢ Block m a 0 (leafNum m 0 a) (leafDen 0 a)
  | zero => simp [Block, leafNum, leafDen]
  | succ n e =>
    --> e : Block m a n (leafNum m n a) (leafDen n a)
    --> ⊢ Block m a (n + 1) (leafNum m (n + 1) a) (leafDen (n + 1) a)
    refine e.append (n' := 1) ⟨by positivity, ?_⟩
    --> ⊢ ↑m ^ (4 * 1) * rest m (a + n) * ↑((4 * (a + n) + 1) * (4 * (a + n) + 3)) = ↑(m * ((m ^ 2 - 1) * (4 * (a + n) + 3) + 2)) + ↑((4 * (a + n) + 1) * (4 * (a + n) + 3)) * rest m (a + n + 1)
    generalize a + n = b
    --> b : ℕ
    --> ⊢ ↑m ^ (4 * 1) * rest m b * ↑((4 * b + 1) * (4 * b + 3)) = ↑(m * ((m ^ 2 - 1) * (4 * b + 3) + 2)) + ↑((4 * b + 1) * (4 * b + 3)) * rest m (b + 1)
    simp only [rest, Nat.mul_succ 2 b, sum_range_succ, pow_succ (-1 : ℝ), (even_two_mul b).neg_one_pow, inv_pow]
    push_cast [Nat.one_le_pow 2 m (by omega)]
    field_simp
    ring

/-- Binary splitting over `2 ^ d` leaves of `n` pairs each. -/
def tree (leaf : ℕ → ℕ × ℕ) (m n d : ℕ) : ℕ → ℕ × ℕ :=
  Nat.rec leaf (fun d T a => (T a).rec fun p q => (T (a.add (n * 2 ^ d))).rec fun p' q' =>
    force ((((m ^ (4 * (n * 2 ^ d))).mul p).mul q').add (p'.mul q)) fun p => force (q.mul q') (Prod.mk p)) d

lemma tree_block {leaf : ℕ → ℕ × ℕ} {m n A} (h : ∀ a ≤ A, Block m a n (leaf a).1 (leaf a).2) (d a)
    (e : a + n * 2 ^ d ≤ A) : Block m a (n * 2 ^ d) (tree leaf m n d a).1 (tree leaf m n d a).2 := by
  induction d generalizing a with
  --> e : a + n * 2 ^ 0 ≤ A  ⊢ Block m a (n * 2 ^ 0) (tree leaf m n 0 a).1 (tree leaf m n 0 a).2
  | zero => simpa [tree] using h a (by omega)
  | succ d H =>
    --> H : ∀ (a : ℕ), a + n * 2 ^ d ≤ A → Block m a (n * 2 ^ d) (tree leaf m n d a).1 (tree leaf m n d a).2
    --> e : a + n * 2 ^ (d + 1) ≤ A
    --> ⊢ Block m a (n * 2 ^ (d + 1)) (tree leaf m n (d + 1) a).1 (tree leaf m n (d + 1) a).2
    rw [show n * 2 ^ (d + 1) = n * 2 ^ d + n * 2 ^ d by ring] at e ⊢
    --> e : a + (n * 2 ^ d + n * 2 ^ d) ≤ A
    --> ⊢ Block m a (n * 2 ^ d + n * 2 ^ d) (tree leaf m n (d + 1) a).1 (tree leaf m n (d + 1) a).2
    have := (H a (by omega)).append (H (a + n * 2 ^ d) (by omega))
    --> this : Block m a (n * 2 ^ d + n * 2 ^ d) (m ^ (4 * (n * 2 ^ d)) * (tree leaf m n d a).1 * (tree leaf m n d (a + n * 2 ^ d)).2 + (tree leaf m n d (a + n * 2 ^ d)).1 * (tree leaf m n d a).2) ((tree leaf m n d a).2 * (tree leaf m n d (a + n * 2 ^ d)).2)
    simp only [tree, force_eq] at this ⊢
    exact this

/-- The first `n * 2 ^ d` pairs of terms, as an exact fraction. -/
def series (m n d : ℕ) : ℕ × ℕ :=
  force (n * 2 ^ d) fun A => force (leafNum m n A + leafDen n A + A + 1) fun B =>
  force (leafNum m n B) fun P => force (leafDen n B) fun Q =>
  tree (fun a => (P.mod (B.sub a), Q.mod (B.sub a))) m n d 0

lemma series_block {m} (h : 1 < m) (n d) : Block m 0 (n * 2 ^ d) (series m n d).1 (series m n d).2 := by
  simp only [series, force_eq]
  refine tree_block (A := n * 2 ^ d) (fun a e => ?_) d 0 (by simp)
  --> a : ℕ;  e : a ≤ n * 2 ^ d  ⊢ (long)
  convert leaf_block h n a using 1
  --> ⊢ ((leafNum m n (leafNum m n (n * 2 ^ d) + leafDen n (n * 2 ^ d) + n * 2 ^ d + 1)).mod ((leafNum m n (n * 2 ^ d) + leafDen n (n * 2 ^ d) + n * 2 ^ d + 1).sub a), (leafDen n (leafNum m n (n * 2 ^ d) + leafDen n (n * 2 ^ d) + n * 2 ^ d + 1)).mod ((leafNum m n (n * 2 ^ d) + leafDen n (n * 2 ^ d) + n * 2 ^ d + 1).sub a)).1 = leafNum m n a
  exacts [(leaf_poly m n).1.eval e (by omega), (leaf_poly m n).2.eval e (by omega)]

/-- Runs the test `k` on an integer `a` with `a ≤ D arctan (1 / m) ≤ a + 4`. It drops `s` needless bits. -/
def withArctan (m n d s D : ℕ) (k : ℕ → Bool) : Bool :=
  (series m n d).rec fun p q => force (m ^ (4 * (n * 2 ^ d))) fun W => force ((W * q) >>> s + 1) fun Q =>
    D.ble W && D.ble Q && force ((p >>> s) * D / Q) k

lemma withArctan_spec {m n d s D k} (h : 1 < m) (e : withArctan m n d s D k) :
    ∃ a : ℕ, k a ∧ a ≤ arctan (m : ℝ)⁻¹ * D ∧ arctan (m : ℝ)⁻¹ * D ≤ a + 4 := by
  have B := series_block h n d
  --> B : Block m 0 (n * 2 ^ d) (series m n d).1 (series m n d).2
  unfold withArctan at e
  --> e : Prod.rec (fun p q => force (m ^ (4 * (n * 2 ^ d))) fun W => force ((W * q) >>> s + 1) fun Q => D.ble W && D.ble Q && force (p >>> s * D / Q) k) (series m n d) = true
  generalize series m n d = v at *
  --> v : ℕ × ℕ;  e : Prod.rec … v = true;  B : Block m 0 (n * 2 ^ d) v.1 v.2
  obtain ⟨p, q⟩ := v
  --> p q : ℕ;  e : Prod.rec … (p, q) = true;  B : Block m 0 (n * 2 ^ d) (p, q).1 (p, q).2
  simp only [force_eq, Bool.and_eq_true, Nat.ble_eq, Nat.shiftRight_eq_div_pow] at e
  --> e : (D ≤ m ^ (4 * (n * 2 ^ d)) ∧ D ≤ m ^ (4 * (n * 2 ^ d)) * q / 2 ^ s + 1) ∧ k (p / 2 ^ s * D / (m ^ (4 * (n * 2 ^ d)) * q / 2 ^ s + 1)) = true
  refine ⟨_, e.2, ?_⟩
  --> ⊢ ↑(p / 2 ^ s * D / (m ^ (4 * (n * 2 ^ d)) * q / 2 ^ s + 1)) ≤ arctan (↑m)⁻¹ * ↑D ∧ arctan (↑m)⁻¹ * ↑D ≤ ↑(p / 2 ^ s * D / (m ^ (4 * (n * 2 ^ d)) * q / 2 ^ s + 1)) + 4
  have F (a b : ℕ) (h : 0 < b) : ((a / b : ℕ) * b : ℝ) ≤ a ∧ (a : ℝ) ≤ b * ((a / b : ℕ) + 1) :=
    mod_cast ⟨a.div_mul_le_self b, (Nat.lt_mul_div_succ a h).le⟩
  obtain ⟨hq, B⟩ := B
  --> hq : 0 < (p, q).2
  --> B : ↑m ^ (4 * (n * 2 ^ d)) * rest m 0 * ↑(p, q).2 = ↑(p, q).1 + ↑(p, q).2 * rest m (0 + n * 2 ^ d)
  rw [← Nat.cast_pow] at B
  --> B : ↑(m ^ (4 * (n * 2 ^ d))) * rest m 0 * ↑(p, q).2 = ↑(p, q).1 + ↑(p, q).2 * rest m (0 + n * 2 ^ d)
  rw [show arctan (m : ℝ)⁻¹ = rest m 0 by simp [rest]]
  --> ⊢ … ≤ rest m 0 * ↑D ∧ rest m 0 * ↑D ≤ …
  obtain ⟨x0, x1⟩ := rest_mem h 0
  --> x0 : 0 ≤ rest m 0;  x1 : rest m 0 ≤ 1
  obtain ⟨r0, r1⟩ := rest_mem h (0 + n * 2 ^ d)
  --> r0 : 0 ≤ rest m (0 + n * 2 ^ d);  r1 : rest m (0 + n * 2 ^ d) ≤ 1
  have hW : 0 < m ^ (4 * (n * 2 ^ d)) := by positivity
  have hS : 0 < 2 ^ s := by positivity
  generalize m ^ (4 * (n * 2 ^ d)) = W, rest m 0 = x, rest m (0 + n * 2 ^ d) = r, 2 ^ s = S at *
  --> W : ℕ;  x r : ℝ;  S : ℕ;  e : (D ≤ W ∧ D ≤ W * q / S + 1) ∧ k (p / S * D / (W * q / S + 1)) = true
  --> B : ↑W * x * ↑(p, q).2 = ↑(p, q).1 + ↑(p, q).2 * r;  x0 : 0 ≤ x;  x1 : x ≤ 1;  r0 : 0 ≤ r;  r1 : r ≤ 1
  --> hW : 0 < W;  hS : 0 < S
  --> ⊢ ↑(p / S * D / (W * q / S + 1)) ≤ x * ↑D ∧ x * ↑D ≤ ↑(p / S * D / (W * q / S + 1)) + 4
  obtain ⟨a1, a2⟩ := F p S hS
  --> a1 : ↑(p / S) * ↑S ≤ ↑p;  a2 : ↑p ≤ ↑S * (↑(p / S) + 1)
  obtain ⟨b1, b2⟩ := F (W * q) S hS
  --> b1 : ↑(W * q / S) * ↑S ≤ ↑(W * q);  b2 : ↑(W * q) ≤ ↑S * (↑(W * q / S) + 1)
  obtain ⟨c1, c2⟩ := F (p / S * D) (W * q / S + 1) (by simp)
  --> c1 : ↑(p / S * D / (W * q / S + 1)) * ↑(W * q / S + 1) ≤ ↑(p / S * D)
  --> c2 : ↑(p / S * D) ≤ ↑(W * q / S + 1) * (↑(p / S * D / (W * q / S + 1)) + 1)
  obtain ⟨⟨e1, e2⟩, -⟩ := e
  --> e1 : D ≤ W;  e2 : D ≤ W * q / S + 1
  generalize p / S = P, W * q / S = Q at *
  --> P Q : ℕ;  a1 : ↑P * ↑S ≤ ↑p;  a2 : ↑p ≤ ↑S * (↑P + 1);  b1 : ↑Q * ↑S ≤ ↑(W * q)
  --> b2 : ↑(W * q) ≤ ↑S * (↑Q + 1);  c1 : ↑(P * D / (Q + 1)) * ↑(Q + 1) ≤ ↑(P * D)
  --> c2 : ↑(P * D) ≤ ↑(Q + 1) * (↑(P * D / (Q + 1)) + 1);  e2 : D ≤ Q + 1
  --> ⊢ ↑(P * D / (Q + 1)) ≤ x * ↑D ∧ x * ↑D ≤ ↑(P * D / (Q + 1)) + 4
  generalize P * D / (Q + 1) = a at *
  --> a : ℕ;  c1 : ↑a * ↑(Q + 1) ≤ ↑(P * D);  c2 : ↑(P * D) ≤ ↑(Q + 1) * (↑a + 1)
  --> ⊢ ↑a ≤ x * ↑D ∧ x * ↑D ≤ ↑a + 4
  dsimp only at B hq
  --> hq : 0 < q;  B : ↑W * x * ↑q = ↑p + ↑q * r
  rify at e1 e2 hS hW hq b1 b2 c1 c2
  --> e1 : ↑D ≤ ↑W;  e2 : ↑D ≤ ↑Q + 1;  hS : 0 < ↑S;  hW : 0 < ↑W;  hq : 0 < ↑q;  b1 : ↑Q * ↑S ≤ ↑W * ↑q
  --> b2 : ↑W * ↑q ≤ ↑S * (↑Q + 1);  c1 : ↑a * (↑Q + 1) ≤ ↑P * ↑D;  c2 : ↑P * ↑D ≤ (↑Q + 1) * (↑a + 1)
  obtain ⟨t, rfl⟩ : ∃ t, r = t * W := ⟨r / W, by field_simp⟩
  have t0 : 0 ≤ t := nonneg_of_mul_nonneg_left r0 hW
  obtain ⟨y, rfl⟩ : ∃ y, x = y + t := ⟨x - t, by simp⟩
  --> ⊢ ↑a ≤ (y + t) * ↑D ∧ (y + t) * ↑D ≤ ↑a + 4
  have hp : p = y * (W * q) := by linarith
  have y0 : 0 ≤ y := nonneg_of_mul_nonneg_left (hp ▸ p.cast_nonneg) (by positivity)
  have D0 := D.cast_nonneg (α := ℝ)
  --> D0 : 0 ≤ ↑D
  have Q0 : (0 : ℝ) < Q + 1 := by positivity
  have u1 : P ≤ y * (Q + 1) := le_of_mul_le_mul_right (by nlinarith only [a1, hp, b2, y0]) hS
  have u2 : y * Q ≤ P + 1 := le_of_mul_le_mul_right (by nlinarith only [a2, hp, b1, y0]) hS
  have v1 : a ≤ y * D := le_of_mul_le_mul_right (by nlinarith only [c1, u1, D0]) Q0
  have v2 : y * D ≤ a + 3 := le_of_mul_le_mul_right (by nlinarith only [c2, u2, D0, e2, x1, t0]) Q0
  constructor <;> nlinarith only [v1, v2, t0, D0, e1, r1]

/-- Runs the test `k` on an integer `P` with `P ≤ π D ≤ P + 80`, by Machin's formula. -/
def withPi (n d s n' d' s' D : ℕ) (k : ℕ → Bool) : Bool :=
  withArctan 5 n d s D fun a => withArctan 239 n' d' s' D fun b =>
    (4 * b + 16).ble (16 * a) && force (16 * a - (4 * b + 16)) k

lemma withPi_spec {n d s n' d' s' D k} (e : withPi n d s n' d' s' D k) :
    ∃ P : ℕ, k P ∧ P ≤ π * D ∧ π * D ≤ P + 80 := by
  obtain ⟨a, e, a1, a2⟩ := withArctan_spec (by simp) e
  --> a : ℕ
  --> e : (withArctan 239 n' d' s' D fun b => (4 * b + 16).ble (16 * a) && force (16 * a - (4 * b + 16)) k) = true
  --> a1 : ↑a ≤ arctan (↑5)⁻¹ * ↑D;  a2 : arctan (↑5)⁻¹ * ↑D ≤ ↑a + 4
  obtain ⟨b, e, b1, b2⟩ := withArctan_spec (by simp) e
  --> b : ℕ;  e : ((4 * b + 16).ble (16 * a) && force (16 * a - (4 * b + 16)) k) = true
  --> b1 : ↑b ≤ arctan (↑239)⁻¹ * ↑D;  b2 : arctan (↑239)⁻¹ * ↑D ≤ ↑b + 4
  simp only [force_eq, Bool.and_eq_true, Nat.ble_eq] at e
  --> e : 4 * b + 16 ≤ 16 * a ∧ k (16 * a - (4 * b + 16)) = true
  refine ⟨_, e.2, ?_⟩
  --> ⊢ ↑(16 * a - (4 * b + 16)) ≤ π * ↑D ∧ π * ↑D ≤ ↑(16 * a - (4 * b + 16)) + 80
  have := congr($four_mul_arctan_inv_5_sub_arctan_inv_239 * D)
  --> this : (4 * arctan 5⁻¹ - arctan 239⁻¹) * ↑D = π / 4 * ↑D
  push_cast [e.1] at a1 a2 b1 b2 ⊢
  --> a1 : ↑a ≤ arctan 5⁻¹ * ↑D;  a2 : arctan 5⁻¹ * ↑D ≤ ↑a + 4;  b1 : ↑b ≤ arctan 239⁻¹ * ↑D
  --> b2 : arctan 239⁻¹ * ↑D ≤ ↑b + 4
  --> ⊢ 16 * ↑a - (4 * ↑b + 16) ≤ π * ↑D ∧ π * ↑D ≤ 16 * ↑a - (4 * ↑b + 16) + 80
  constructor <;> linarith

/-- Tests `-A / D < e₀ < -B / D` without a square root, when `field = H / D`. -/
def encloses (H A B D P : ℕ) : Bool :=
  force (P ^ 2) fun X => force ((P + 80) ^ 2) fun Y => force (H * D) fun F =>
    (4 * (Y - 4 * F) ^ 3).blt (X * (X + 24 * A * D - 12 * F) ^ 2) &&
    ((Y + 24 * B * D).blt (12 * F) || (Y * (Y + 24 * B * D - 12 * F) ^ 2).blt (4 * (X - 4 * F) ^ 3))

lemma encloses_spec {H A B D P : ℕ} (e : encloses H A B D P) (hD : 0 < D) (hH : H = field * D)
    (p1 : P ≤ π * D) (p2 : π * D ≤ P + 80) : -(A / D) < e₀ ∧ e₀ < -(B / D) := by
  have C (a b : ℕ) : ((a - b : ℕ) : ℝ) = max (a - b : ℝ) 0 := by
    rw [← Int.cast_natCast, show ((a - b : ℕ) : ℤ) = max (a - b : ℤ) 0 by omega]; /-> ⊢ ↑(max (↑a - ↑b) 0) = max (↑a - ↑b) 0 -/ simp
  simp only [encloses, force_eq, Bool.and_eq_true, Bool.or_eq_true, Nat.blt_eq, ← Nat.cast_lt (α := ℝ)] at e
  --> e : ↑(4 * ((P + 80) ^ 2 - 4 * (H * D)) ^ 3) < ↑(P ^ 2 * (P ^ 2 + 24 * A * D - 12 * (H * D)) ^ 2) ∧ (↑((P + 80) ^ 2 + 24 * B * D) < ↑(12 * (H * D)) ∨ ↑((P + 80) ^ 2 * ((P + 80) ^ 2 + 24 * B * D - 12 * (H * D)) ^ 2) < ↑(4 * (P ^ 2 - 4 * (H * D)) ^ 3))
  push_cast [C] at e
  --> e : 4 * max ((↑P + 80) ^ 2 - 4 * (↑H * ↑D)) 0 ^ 3 < ↑P ^ 2 * max (↑P ^ 2 + 24 * ↑A * ↑D - 12 * (↑H * ↑D)) 0 ^ 2 ∧ ((↑P + 80) ^ 2 + 24 * ↑B * ↑D < 12 * (↑H * ↑D) ∨ (↑P + 80) ^ 2 * max ((↑P + 80) ^ 2 + 24 * ↑B * ↑D - 12 * (↑H * ↑D)) 0 ^ 2 < 4 * max (↑P ^ 2 - 4 * (↑H * ↑D)) 0 ^ 3)
  let q := 2 * (√(π ^ 2 - 4 * field) * D) ^ 3
  have q0 : 0 ≤ q := by positivity
  have Q : q ^ 2 = 4 * max ((π * D) ^ 2 - 4 * (H * D)) 0 ^ 3 := by
    rw [← sq_sqrt', hH, show (π * D) ^ 2 - 4 * (field * D * D) = (π ^ 2 - 4 * field) * D ^ 2 by ring,
      sqrt_mul' _ (by positivity), sqrt_sq (by positivity)]
    --> ⊢ q ^ 2 = 4 * ((√(π ^ 2 - 4 * field) * ↑D) ^ 2) ^ 3
    ring
  have E (a : ℝ) : (e₀ + a / D) * (24 * π * D ^ 3) = π * D * ((π * D) ^ 2 + 24 * a * D - 12 * (H * D)) - q := by
    simp only [e₀, q, hH]; field_simp; /-> ⊢ (π * (π ^ 2 * 2 - 24 * field) * 12 - 24 * 2 * √(π ^ 2 - field * 4) ^ 3) * ↑D + π * 24 * 2 * 12 * a = 2 * 12 * (π * (π ^ 2 * ↑D + 24 * a - field * 12 * ↑D) - 2 * √(π ^ 2 - field * 4) ^ 3 * ↑D) -/ ring
  have K : 0 < π * D := by positivity
  constructor
  --> ⊢ -(↑A / ↑D) < e₀
  · refine neg_lt_iff_pos_add.2 (pos_of_mul_pos_left (E A ▸ sub_pos.2 ?_) (by positivity))
    --> ⊢ q < π * ↑D * ((π * ↑D) ^ 2 + 24 * ↑A * ↑D - 12 * (↑H * ↑D))
    have : q < π * D * max ((π * D) ^ 2 + 24 * A * D - 12 * (H * D)) 0 := by
      refine lt_of_pow_lt_pow_left₀ 2 (by positivity) ?_
      --> ⊢ q ^ 2 < (π * ↑D * max ((π * ↑D) ^ 2 + 24 * ↑A * ↑D - 12 * (↑H * ↑D)) 0) ^ 2
      rw [Q, mul_pow (π * D)]
      --> ⊢ 4 * max ((π * ↑D) ^ 2 - 4 * (↑H * ↑D)) 0 ^ 3 < (π * ↑D) ^ 2 * … ^ 2
      exact lt_of_le_of_lt (by gcongr) (e.1.trans_le (by gcongr))
    simpa [mul_max_of_nonneg _ _ K.le, q0.not_gt] using this
  --> ⊢ e₀ < -(↑B / ↑D)
  · refine lt_neg_iff_add_neg.2 (neg_of_mul_neg_left (E B ▸ sub_neg.2 ?_) (by positivity))
    --> ⊢ π * ↑D * ((π * ↑D) ^ 2 + 24 * ↑B * ↑D - 12 * (↑H * ↑D)) < q
    obtain h | h := e.2
    --> h : (↑P + 80) ^ 2 + 24 * ↑B * ↑D < 12 * (↑H * ↑D)
    · exact (mul_neg_of_pos_of_neg K (sub_neg.2 (lt_of_le_of_lt (by gcongr) h))).trans_le q0
    --> h : (↑P + 80) ^ 2 * max ((↑P + 80) ^ 2 + 24 * ↑B * ↑D - 12 * (↑H * ↑D)) 0 ^ 2 < 4 * max (↑P ^ 2 - 4 * (↑H * ↑D)) 0 ^ 3
    · refine (mul_le_mul_of_nonneg_left (le_max_left _ 0) K.le).trans_lt (lt_of_pow_lt_pow_left₀ 2 q0 ?_)
      --> ⊢ (π * ↑D * max ((π * ↑D) ^ 2 + 24 * ↑B * ↑D - 12 * (↑H * ↑D)) 0) ^ 2 < q ^ 2
      rw [Q, mul_pow (π * D)]
      --> ⊢ (π * ↑D) ^ 2 * … ^ 2 < 4 * max ((π * ↑D) ^ 2 - 4 * (↑H * ↑D)) 0 ^ 3
      exact lt_of_le_of_lt (by gcongr) (h.trans_le (by gcongr))

/-- The decimals `-a / 10 ^ N` and `-b / 10 ^ N` enclose `e₀`, if the test passes with `D = G * 10 ^ N`. -/
theorem decimals {a b N : ℕ} (H G n d s n' d' s' : ℕ) (hG : 0 < G ∧ H = field * G)
    (e : (force (10 ^ N) fun T => force (G * T) fun D =>
      withPi n d s n' d' s' D (encloses (H * T) (G * a) (G * b) D)) = true) :
    -OfScientific.ofScientific a true N < e₀ ∧ e₀ < -OfScientific.ofScientific b true N := by
  simp only [force_eq] at e
  --> e : withPi n d s n' d' s' (G * 10 ^ N) (encloses (H * 10 ^ N) (G * a) (G * b) (G * 10 ^ N)) = true
  obtain ⟨P, e, p1, p2⟩ := withPi_spec e
  --> P : ℕ;  e : encloses (H * 10 ^ N) (G * a) (G * b) (G * 10 ^ N) P = true;  p1 : ↑P ≤ π * ↑(G * 10 ^ N)
  --> p2 : π * ↑(G * 10 ^ N) ≤ ↑P + 80
  obtain ⟨hG, hH⟩ := hG
  --> hG : 0 < G;  hH : ↑H = field * ↑G
  have C (a : ℕ) : (OfScientific.ofScientific a true N : ℝ) = (G * a : ℕ) / (G * 10 ^ N : ℕ) := by
    rw [← Rat.cast_ofScientific, ← Rat.ofScientific_eq_ofScientific, Rat.ofScientific_true_def, Rat.mkRat_eq_div]
    --> ⊢ ↑(↑↑(OfNat.ofNat a) / ↑(10 ^ OfNat.ofNat N)) = ↑(G * a) / ↑(G * 10 ^ N)
    push_cast; field_simp; /-> ⊢ ↑(OfNat.ofNat a) * 10 ^ N = 10 ^ OfNat.ofNat N * ↑a -/ exact mul_comm _ _
  rw [C, C]
  --> ⊢ -(↑(G * a) / ↑(G * 10 ^ N)) < e₀ ∧ e₀ < -(↑(G * b) / ↑(G * 10 ^ N))
  exact encloses_spec e (by positivity) (by simp [hH, mul_assoc]) p1 p2

lemma field_nonneg : 0 ≤ field := by norm_num [field]

theorem main : Facts → Claim (-0.445664206449512110134875…(1200000 characters)) ∧ ¬Claim (-0.445664206449512110134875…(1200000 characters)) :=
  fun _ => both field_nonneg (decimals 400000000000000000000 500000000000000000000 27 14 17208380 31 12 4473564
    (by norm_num [field]) (by decide +kernel))
```
